# Be₂²⁺: second level: bounds proved in Lean

## Problem

I want rigorous lower and upper bounds on the second lowest energy level, in hartree, of Be₂²⁺ with its nuclei 2.8 bohr apart, among states with the symmetry ¹Σu⁺ (total spin 0, orbital angular momentum 0 about the axis, even under reflection in a plane that contains the axis, odd under inversion). Each multiplet counts as one level. The Hamiltonian is the nonrelativistic Coulomb one, with fixed point nuclei, and the energy includes their repulsion. The Lean file below gives their positions in bohr.

## Result

The exact value is between -40.4366 and -27.684599. The bounds differ by 32% of the size of the lower one.

## The claim in Lean 4

```lean
import Mathlib

open MeasureTheory

abbrev Space := EuclideanSpace ℝ (Fin 3)

/-- `N` quantum particles: their masses, their potential energy, and a condition on their wave function. -/
structure Particles (N : ℕ) where
  mass : Fin N → ℝ
  potential : (Fin N → Space) → ℝ
  Allowed : ((Fin N → Space) → ℝ) → Prop

def Particles.IsState {N : ℕ} (S : Particles N) (ψ : (Fin N → Space) → ℝ) : Prop :=
  ContDiff ℝ (⊤ : ℕ∞) ψ ∧ HasCompactSupport ψ ∧ S.Allowed ψ ∧ ∫ x, ψ x ^ 2 = 1

noncomputable def kinetic {N : ℕ} (mass : Fin N → ℝ) (ψ : (Fin N → Space) → ℝ)
    (x : Fin N → Space) : ℝ :=
  ∑ i, ∑ k, fderiv ℝ ψ x (Pi.single i (EuclideanSpace.single k 1)) ^ 2 / (2 * mass i)

noncomputable def Particles.energy {N : ℕ} (S : Particles N) (ψ : (Fin N → Space) → ℝ) : ℝ :=
  ∫ x, (kinetic S.mass ψ x + S.potential x * ψ x ^ 2)

noncomputable def Particles.groundEnergy {N : ℕ} (S : Particles N) : ℝ :=
  sInf (S.energy '' {ψ | S.IsState ψ})

/-- The Pauli principle for electrons, of which the first `up` have spin up and the rest spin down. -/
def Pauli {N : ℕ} (up : ℕ) (ψ : (Fin N → Space) → ℝ) : Prop :=
  ∀ i j : Fin N, i ≠ j → (i.val < up ↔ j.val < up) → ∀ x, ψ (x ∘ Equiv.swap i j) = -ψ x

/-- The Coulomb energy of electrons at `x`, among nuclei given as (charge, position). -/
noncomputable def coulomb {N : ℕ} (nuclei : List (ℝ × Space)) (x : Fin N → Space) : ℝ :=
  ∑ i, ((∑ j ∈ Finset.Iio i, 1 / ‖x i - x j‖) - (nuclei.map fun n => n.1 / ‖x i - n.2‖).sum)

/-- The Coulomb repulsion of the nuclei, with each pair counted once. -/
noncomputable def nuclearRepulsion : List (ℝ × Space) → ℝ
  | [] => 0
  | n :: rest => (rest.map fun m => n.1 * m.1 / ‖n.2 - m.2‖).sum + nuclearRepulsion rest

/-- `N` electrons, `up` of them with spin up, among fixed nuclei. -/
noncomputable def molecule (N up : ℕ) (nuclei : List (ℝ × Space)) : Particles N where
  mass _ := 1
  potential x := coulomb nuclei x + nuclearRepulsion nuclei
  Allowed := Pauli up

/-- The same particles, with a further condition on their wave function. -/
def Particles.restrict {N : ℕ} (S : Particles N) (P : ((Fin N → Space) → ℝ) → Prop) : Particles N :=
  { S with Allowed := fun ψ => S.Allowed ψ ∧ P ψ }

/-- The same particles, with `V` added to their potential energy. -/
def Particles.perturb {N : ℕ} (S : Particles N) (V : (Fin N → Space) → ℝ) : Particles N :=
  { S with potential := fun x => S.potential x + V x }

/-- The energy levels, by the min-max principle. They are counted from 0, with multiplicity. -/
noncomputable def Particles.level {N : ℕ} (S : Particles N) (k : ℕ) : ℝ :=
  sInf {E | ∃ ψ : Fin (k + 1) → (Fin N → Space) → ℝ, ∀ c : Fin (k + 1) → ℝ, ∑ a, c a ^ 2 = 1 →
    S.IsState (∑ a, c a • ψ a) ∧ S.energy (∑ a, c a • ψ a) ≤ E}

noncomputable def mean {N : ℕ} (f ψ : (Fin N → Space) → ℝ) : ℝ :=
  ∫ x, f x * ψ x ^ 2

/-- The value of `A` in the ground state, or its least value if there are several: the lower limit of
`A ψ` as the energy of `ψ` tends to the lowest. -/
noncomputable def Particles.groundValue {N : ℕ} (S : Particles N) (A : ((Fin N → Space) → ℝ) → ℝ) : ℝ :=
  sSup {a | ∃ ε > 0, ∀ ψ, S.IsState ψ → S.energy ψ ≤ S.groundEnergy + ε → a ≤ A ψ}

/-- Fock's condition that the spin can't be raised. With `Pauli up`, it makes the total spin exactly `up - N / 2`. -/
def PureSpin {N : ℕ} (up : ℕ) (ψ : (Fin N → Space) → ℝ) : Prop :=
  ∀ j : Fin N, up ≤ j.val → ∀ x, ψ x = ∑ i : Fin N with i.val < up, ψ (x ∘ Equiv.swap i j)

/-- Applying `g` to all the positions at once multiplies `ψ` by `s`. -/
def HasSign {N : ℕ} (g : Space → Space) (s : ℝ) (ψ : (Fin N → Space) → ℝ) : Prop :=
  ∀ x, ψ (g ∘ x) = s * ψ x

noncomputable def rotateAboutZ (θ : ℝ) (r : Space) : Space :=
  !₂[Real.cos θ * r 0 - Real.sin θ * r 1, Real.sin θ * r 0 + Real.cos θ * r 1, r 2]

/-- `ψ` combines only the total orbital angular momenta `m` and `-m` about the z axis. -/
def HasAxialMomentum {N : ℕ} (m : ℕ) (ψ : (Fin N → Space) → ℝ) : Prop :=
  ∀ θ x, ψ (rotateAboutZ θ ∘ x) + ψ (rotateAboutZ (-θ) ∘ x) = 2 * Real.cos (m * θ) * ψ x

noncomputable def nuclei : List (ℝ × Space) :=
  [(4, !₂[0, 0, -1.4]), (4, !₂[0, 0, 1.4])]

noncomputable def states : Particles 6 :=
  (molecule 6 3 nuclei).restrict fun ψ =>
    PureSpin 3 ψ ∧
    HasAxialMomentum 0 ψ ∧
    HasSign (fun r => !₂[r 0, -r 1, r 2]) 1 ψ ∧
    HasSign (fun r => -r) (-1) ψ

noncomputable def quantity : ℝ :=
  states.level 1

def Claim (bound : ℝ) : Prop :=
  bound ≤ quantity
```

## Numerical facts

These assertions were checked in ball arithmetic. The proof assumes them, as the proposition `Facts` about exact real numbers, with their definitions in the namespace `Numerics`. A body of `...` stands for an array in the certificate.

```python
def al(i:Nat)->Real: ...
def zz(i:Nat)->Real: ...
def co(o:Nat,i:Nat)->Real: ...
def wc(i:Nat)->Real: ...
def wa(i:Nat)->Real: ...
def wb(i:Nat)->Real: ...
def wq(i:Nat)->Real: ...
def uc(i:Nat)->Real: ...
def ua(i:Nat)->Real: ...
def gr(i:Nat)->Real: ...
def ng()->Nat: ...
def ee()->Real: ...
def ov(a:Real,b:Real,d:Real)->Real:
    return sqrt(pi/(a+b))**3*exp(-(a*b/(a+b))*d)
def cb(p:Real,d:Real)->Real:
    return 2/sqrt(pi)*sqrt(p)*boys(0,p*d)
@table(34,34)
def ps(i:Nat,j:Nat)->Real:
    return ov(al(i),al(j),(zz(i)-zz(j))**2)
def pz(i:Nat,j:Nat)->Real:
    return (al(i)*zz(i)+al(j)*zz(j))/(al(i)+al(j))
def red(a:Real,b:Real)->Real:
    return a*b/(a+b)
def pt(i:Nat,j:Nat)->Real:
    return ps(i,j)*(3*red(al(i),al(j))-2*red(al(i),al(j))**2*(zz(i)-zz(j))**2)
@table(34,34,34,34)
def pe(i:Nat,j:Nat,k:Nat,l:Nat)->Real:
    return ps(i,j)*ps(k,l)*cb(red(al(i)+al(j),al(k)+al(l)),(pz(i,j)-pz(k,l))**2)
@table(6,6)
def oS(a:Nat,b:Nat)->Real:
    return sum(co(a,i)*co(b,j)*ps(i,j) for i in range(34) for j in range(34))
def oV(a:Nat,b:Nat,z:Real)->Real:
    return sum(co(a,i)*co(b,j)*(ps(i,j)*cb(al(i)+al(j),(pz(i,j)-z)**2)) for i in range(34) for j in range(34))
@table(6,6)
def oH(a:Nat,b:Nat)->Real:
    return sum(co(a,i)*co(b,j)*pt(i,j) for i in range(34) for j in range(34))+(-4)*(oV(a,b,-1.4)+oV(a,b,1.4))
@table(6,6,34,34)
def oF(c:Nat,d:Nat,i:Nat,j:Nat)->Real:
    return sum(co(c,k)*co(d,l)*pe(i,j,k,l) for k in range(34) for l in range(34))
@table(6,6,6,6)
def oE(a:Nat,b:Nat,c:Nat,d:Nat)->Real:
    return sum(co(a,i)*co(b,j)*oF(c,d,i,j) for i in range(34) for j in range(34))
def pm(p:Nat,k:Nat,o:Nat)->Nat:
    return o if (p+k*(1+p//3))%3==2 else (p+k*(1+p//3))%3
def ix(a:Nat,t:Nat,k:Nat)->Nat:
    return pm(t%6,k,2*a+(2+t//36)) if k<3 else pm(t//6%6,k,2*a+(3-t//36))
def sg(t:Nat)->Real:
    return (-1)**(t%6//3+t//6%6//3)
def mS(a:Nat,b:Nat)->Real:
    return sum(sg(s)*sg(t)*prod(oS(ix(a,s,k),ix(b,t,k)) for k in range(6)) for s in range(72) for t in range(72))
def mH(a:Nat,b:Nat)->Real:
    return sum(sg(s)*sg(t)*(sum(oH(ix(a,s,i),ix(b,t,i))*prod(1 if k==i else oS(ix(a,s,k),ix(b,t,k)) for k in range(6))+sum(oE(ix(a,s,i),ix(b,t,i),ix(a,s,j),ix(b,t,j))*prod(1 if k==i or k==j else oS(ix(a,s,k),ix(b,t,k)) for k in range(6)) if j<i else 0 for j in range(6)) for i in range(6))+40/7*prod(oS(ix(a,s,k),ix(b,t,k)) for k in range(6))) for s in range(72) for t in range(72))
def mD(a:Nat,b:Nat)->Real:
    return (-27.6846)*mS(a,b)-mH(a,b)
def uu(n:Nat,s:Real)->Real:
    return sum(uc(k)*ua(k)**n*exp(-ua(k)*s) for k in range(4))
def mm(d:Real)->Real:
    return sum(wc(k)*wq(k)*ov(wa(k),wb(k),d) for k in range(4))
def ww(d:Real)->Real:
    return sum(wc(k)*ov(wa(k),wa(k),d) for k in range(4))
@table(3,ng()+1)
def uh(n:Nat,i:Nat)->Real:
    return uu(n,gr(i))
@table(3,ng()+1)
def ul(n:Nat,i:Nat)->Real:
    return uu(n,gr(i+1)) if i<ng() else uc(0)*ua(0)**n
@table(ng()+1)
def ml(i:Nat)->Real:
    return mm(gr(i+1)**2) if i<ng() else 0
def dv(q:Real,i:Nat)->Real:
    return q/gr(i) if q<0 else (q/gr(i+1) if i<ng() else 0)
def qq(i:Nat,j:Nat)->Real:
    return ul(1,i)-4*(uh(0,i)+uh(0,j))
assert all(0<al(i) and al(33-i)==al(i) and zz(33-i)==-zz(i) and all(co(o,33-i)==(-1)**o*co(o,i) for o in range(6)) for i in range(34))
assert 0<mS(0,0) and 0<mS(0,0)*mS(1,1)-mS(0,1)**2 and 0<mD(0,0) and 0<mD(0,0)*mD(1,1)-mD(0,1)**2
assert all(0<wc(k) and 0<wq(k) and 0<wa(k) and 0<wb(k) and 0<uc(k) and 0<=ua(k) for k in range(4))
assert gr(0)==0 and ua(0)==0 and 0<ee()
assert all(gr(i+1)*ww(gr(i)**2)<=1 for i in range(ng())) and sum(wc(k)*ov(wa(k),wa(k),0)/red(wa(k),wa(k)) for k in range(4))<=gr(ng())
assert all((i==0 or 0<gr(i)) and ((i<ng() and gr(1)+gr(i+1)<2.8) or 0<=qq(0,i)) for i in range(ng()+1))
assert all((i<ng() and gr(i+1)+gr(j+1)<2.8) or (j<ng() and gr(j+1)+2.8<gr(i)) or (uh(2,i)+uh(2,j))/2<=dv(qq(i,j),i)+dv(qq(j,i),j)+(ml(i)+ml(j)+ee())*(ul(0,i)+ul(0,j)) for i in range(ng()+1) for j in range(i+1))
assert -40.4366<=40/7-6*ee()-3*ww(0)-sum(wc(k)*wq(k)**2*(ov(wb(k),wb(k),0)+ov(wb(k),wb(k),2.8**2)) for k in range(4))
```

The certificate's arrays, by value or by size: al: 34; zz: 34; co: 6 × 34; gr: 42998; ng = 42997; ee = 3.6101794338166235; wc = [3.8816923163140666, 0.04738163734309545, 0.02995620408298057, 7.771031897961712e-05]; wa = [3.11634090699616, 0.852338080061144, 0.21300855390318882, 0.014993628923764631]; wb = [2.1240780292956685, 0.6931586248728526, 0.21860922258576873, 0.015082813045230233]; wq = [1.683559009772811, 2.457094742533258, 3.1982447476497184, 3.027589618160161]; uc = [1e-14, 0.30048116162280575, 0.35794613107267415, 1.0]; ua = [0.0, 2.2862564659493145, 4.4093451743661225, 4.412817955497613].

## Proof

Comments that start with `-->` or `/->` are Lean's own output: what is new in the first goal and its hypotheses before the next tactic, apart from very long entries. In them, … is a subterm that hasn't changed since that goal or hypothesis was last shown.

```lean
open Numerics Real Finset Filter Topology
noncomputable section
abbrev X := Fin 6 → Space
section
variable {α : Type} [MeasureSpace α] {f g : α → ℝ} {a b : ℝ}
def Has (f : α → ℝ) (a : ℝ) := Integrable f ∧ ∫ x, f x = a
lemma Has.to (h : Has f a) (e : ∀ x, f x = g x) (k : a=b) : Has g b := by rwa [←funext e,←k]
lemma Has.add (h : Has f a) (k : Has g b) : Has (fun x => f x+g x) (a+b) := ⟨h.1.add k.1,by rw [integral_add h.1 k.1,h.2,k.2]⟩
lemma Has.mul (h : Has f a) (c : ℝ) : Has (fun x => c*f x) (c*a) := ⟨h.1.const_mul c,by rw [integral_const_mul,h.2]⟩
lemma has0 : Has (fun _ : α => 0) 0 := by simp [Has]
lemma hsum {ι : Type} (s : Finset ι) {f : ι → α → ℝ} {a : ι → ℝ} (h : ∀ i∈s, Has (f i) (a i)) : Has (fun x => ∑ i∈s,f i x) (∑ i∈s,a i) := …  -- left out, as it's much like another proof
lemma hpos (h : ∫ x,f x=a) (k : 0<a) : Has f a := ⟨.of_integral_ne_zero (by linarith),h⟩
lemma Has.le (h : Has f a) (k : Has g b) (e : ∀ᵐ x,f x≤g x) : a≤b := by rw [←h.2,←k.2]; exact integral_mono_ae h.1 k.1 e
end
def G (a : ℝ) (A x : Space) := exp (-a*‖x-A‖^2)
@[fun_prop] lemma Gs (a A) : ContDiff ℝ (⊤:ℕ∞) (G a A) := (contDiff_const.mul ((contDiff_id.sub contDiff_const).norm_sq ℝ)).exp
@[fun_prop] lemma Gc (a A) : Continuous (G a A) := (Gs a A).continuous
lemma Gp (a A x) : 0<G a A x := exp_pos _
lemma Gi {a} (h : 0<a) (A) : Has (G a A) (√(π/a)^3) := by
 refine hpos ?_ (by positivity)
 unfold G
 rw [integral_sub_right_eq_self (fun x : Space => exp (-a*‖x‖^2)),GaussianFourier.integral_rexp_neg_mul_sq_norm h,sqrt_eq_rpow,←rpow_natCast,←rpow_mul (by positivity)]
 norm_num
def cen (a b : ℝ) (A B : Space) := (a/(a+b))•A+(b/(a+b))•B
lemma ns (x : Space) : ‖x‖^2=x 0^2+x 1^2+x 2^2 := by simp [EuclideanSpace.norm_sq_eq,Fin.sum_univ_three]
lemma GG {a b} (h : 0<a) (k : 0<b) (A B x) : G a A x*G b B x=exp (-(a*b/(a+b))*‖A-B‖^2)*G (a+b) (cen a b A B) x := by
 simp only [G,←exp_add,ns]; congr 1; simp [cen]; field_simp; ring
lemma Go {a b} (h : 0<a) (k : 0<b) (A B) : Has (fun x => G a A x*G b B x) (ov a b (‖A-B‖^2)) :=
 ((Gi (add_pos h k) _).mul _).to (fun x => (GG h k A B x).symm) (mul_comm _ _)
def kern (p D t : ℝ) := (√p/√(p+t^2))^3*exp (-(p*t^2/(p+t^2))*D)
lemma keri {p} (h : 0<p) (D) : ∫ t in Set.Ioi 0,kern p D t=√p*boys 0 (p*D) := …  -- left out, as it's proved elsewhere
lemma coul {α : Type} [MeasureSpace α] [SFinite (volume : Measure α)] {r d : α → ℝ} {p C D : ℝ} (h : 0<p) (hC : 0<C) (mr : Measurable r) (md : Measurable d) (r0 : ∀ x,0≤r x) (d0 : ∀ x,0≤d x)
 (H : ∀ t>0,Has (fun x => r x*exp (-t^2*d x^2)) (C*kern p D t)) : Has (fun x => r x/d x) (C*cb p D) := by
 have bp : 0<boys 0 (p*D) := intervalIntegral.intervalIntegral_pos_of_pos (Continuous.intervalIntegrable (by fun_prop) _ _) (fun x => by simp [exp_pos]) one_pos
 have ki : Integrable (kern p D) (volume.restrict (Set.Ioi 0)) := .of_integral_ne_zero (by rw [keri h]; /-> ⊢ √p * boys 0 (p * D) ≠ 0 -/ positivity)
 have ae := ae_restrict_mem (μ:=volume) (measurableSet_Ioi (a:=(0:ℝ)))
 --> ae : ∀ᵐ (x : ℝ) ∂volume.restrict (Set.Ioi 0), x ∈ Set.Ioi 0
 have s := integral_integral_swap (μ:=volume.restrict (Set.Ioi (0:ℝ))) (ν:=volume) (f:=fun t x => r x*exp (-t^2*d x^2)) (by
  --> ⊢ Integrable (Function.uncurry fun t x => r x * rexp (-t ^ 2 * d x ^ 2)) ((volume.restrict (Set.Ioi 0)).prod volume)
  refine (integrable_prod_iff (Measurable.aestronglyMeasurable (by unfold Function.uncurry; fun_prop))).2 ⟨ae.mono fun t k => (H t k).1,(ki.const_mul C).congr (ae.mono fun t k => ?_)⟩
  --> t : ℝ;  k : t ∈ Set.Ioi 0
  --> ⊢ (fun x => C * kern p D x) t = (fun x => ∫ (y : α), ‖Function.uncurry (fun t x => r x * rexp (-t ^ 2 * d x ^ 2)) (x, y)‖) t
  simpa [abs_of_nonneg (r0 _)] using (H t k).2.symm)
 --> s : ∫ (x : ℝ) in Set.Ioi 0, ∫ (y : α), r y * rexp (-x ^ 2 * d y ^ 2) = ∫ (y : α), ∫ (x : ℝ) in Set.Ioi 0, r y * rexp (-x ^ 2 * d y ^ 2)
 rw [integral_congr_ae (ae.mono fun t k => (H t k).2),integral_const_mul,keri h] at s
 --> s : C * (√p * boys 0 (p * D)) = ∫ (y : α), ∫ (x : ℝ) in Set.Ioi 0, r y * rexp (-x ^ 2 * d y ^ 2)
 have e (x) : ∫ t in Set.Ioi (0:ℝ),r x*exp (-t^2*d x^2)=√π/2*(r x/d x) := by
  simp_rw [show ∀ t : ℝ,-t^2*d x^2= -(d x*d x)*t^2 from fun t => by ring]
  --> ⊢ ∫ (t : ℝ) in Set.Ioi 0, r x * rexp (-(d x * d x) * t ^ 2) = √π / 2 * (r x / d x)
  rw [integral_const_mul,integral_gaussian_Ioi,sqrt_div pi_pos.le,sqrt_mul_self (d0 x)]; /-> ⊢ r x * (√π / d x / 2) = √π / 2 * (r x / d x) -/ ring
 simp_rw [e,integral_const_mul] at s
 --> s : C * (√p * boys 0 (p * D)) = √π / 2 * ∫ (a : α), r a / d a
 unfold cb
 --> ⊢ Has (fun x => r x / d x) (C * (2 / √π * √p * boys 0 (p * D)))
 refine hpos ?_ (by positivity)
 --> ⊢ ∫ (x : α), r x / d x = C * (2 / √π * √p * boys 0 (p * D))
 field_simp; /-> ⊢ (∫ (x : α), r x / d x) * √π = C * 2 * √p * boys 0 (p * D) -/ linarith
lemma Gn {p} (h : 0<p) (P A) : Has (fun x => G p P x/‖x-A‖) (√(π/p)^3*cb p (‖P-A‖^2)) := by
 refine coul h (by positivity) (by fun_prop) (by fun_prop) (fun x => (Gp ..).le) (fun x => norm_nonneg _) fun t k => (Go h (pow_pos k 2) P A).to (fun _ => rfl) ?_
 --> t : ℝ;  k : t > 0  ⊢ ov p (t ^ 2) (‖P - A‖ ^ 2) = √(π / p) ^ 3 * kern p (‖P - A‖ ^ 2) t
 simp only [ov,kern,sqrt_div pi_pos.le]; /-> ⊢ (√π / √(p + t ^ 2)) ^ 3 * rexp (-(p * t ^ 2 / (p + t ^ 2)) * ‖P - A‖ ^ 2) = (√π / √p) ^ 3 * ((√p / √(p + t ^ 2)) ^ 3 * rexp (-(p * t ^ 2 / (p + t ^ 2)) * ‖P - A‖ ^ 2)) -/ field_simp
lemma Ge {p q} (h : 0<p) (k : 0<q) (P Q) : Has (fun x : Space×Space => G p P x.1*G q Q x.2/‖x.1-x.2‖) (√(π/p)^3*√(π/q)^3*cb (red p q) (‖P-Q‖^2)) := by
 refine coul (by unfold red; positivity) (by positivity) (by fun_prop) (by fun_prop) (fun x => by unfold G; positivity) (fun x => norm_nonneg _) fun t l => ?_
 --> t : ℝ;  l : t > 0
 --> ⊢ Has (fun x => G p P x.1 * G q Q x.2 * rexp (-t ^ 2 * ‖x.1 - x.2‖ ^ 2)) (√(π / p) ^ 3 * √(π / q) ^ 3 * kern (red p q) (‖P - Q‖ ^ 2) t)
 let s := q*t^2/(q+t^2)
 have a (x) : Has (fun y => G p P x*G q Q y*exp (-t^2*‖x-y‖^2)) (√(π/(q+t^2))^3*(G p P x*G s Q x)) :=
  ((Go k (pow_pos l 2) Q x).mul (G p P x)).to (fun y => by simp only [G,norm_sub_rev x y]; ring) (by simp only [ov,G,s,norm_sub_rev Q x]; /-> x : Space  ⊢ rexp (-p * ‖x - P‖ ^ 2) * (√(π / (q + t ^ 2)) ^ 3 * rexp (-(q * t ^ 2 / (q + t ^ 2)) * ‖x - Q‖ ^ 2)) = √(π / (q + t ^ 2)) ^ 3 * (rexp (-p * ‖x - P‖ ^ 2) * rexp (-(q * t ^ 2 / (q + t ^ 2)) * ‖x - Q‖ ^ 2)) -/ ring)
 have b := (Go h (show 0<s by positivity) P Q).mul (√(π/(q+t^2))^3)
 --> b : Has (fun x => √(π / (q + t ^ 2)) ^ 3 * (G p P x * G s Q x)) (√(π / (q + t ^ 2)) ^ 3 * ov p s (‖P - Q‖ ^ 2))
 have i : Integrable (fun x : Space×Space => G p P x.1*G q Q x.2*exp (-t^2*‖x.1-x.2‖^2)) (volume.prod volume) := by
  refine (integrable_prod_iff (Continuous.aestronglyMeasurable (by fun_prop))).2 ⟨.of_forall fun x => (a x).1,b.1.congr (.of_forall fun x => ?_)⟩
  --> x : Space
  --> ⊢ (fun x => √(π / (q + t ^ 2)) ^ 3 * (G p P x * G s Q x)) x = (fun x => ∫ (y : Space), ‖G p P (x, y).1 * G q Q (x, y).2 * rexp (-t ^ 2 * ‖(x, y).1 - (x, y).2‖ ^ 2)‖) x
  simpa [abs_of_pos (Gp _ _ _)] using (a x).2.symm
 refine ⟨i,(integral_prod _ i).trans ?_⟩
 --> ⊢ ∫ (x : Space) (y : Space), G p P (x, y).1 * G q Q (x, y).2 * rexp (-t ^ 2 * ‖(x, y).1 - (x, y).2‖ ^ 2) = √(π / p) ^ 3 * √(π / q) ^ 3 * kern (red p q) (‖P - Q‖ ^ 2) t
 simp only [fun x => (a x).2]
 --> ⊢ ∫ (x : Space), √(π / (q + t ^ 2)) ^ 3 * (G p P x * G s Q x) = …
 rw [b.2,ov,kern,←mul_assoc,←mul_assoc]; unfold red
 --> ⊢ √(π / (q + t ^ 2)) ^ 3 * √(π / (p + s)) ^ 3 * rexp (-(p * s / (p + s)) * ‖P - Q‖ ^ 2) = √(π / p) ^ 3 * √(π / q) ^ 3 * (√(p * q / (p + q)) / √(p * q / (p + q) + t ^ 2)) ^ 3 * rexp (-(p * q / (p + q) * t ^ 2 / (p * q / (p + q) + t ^ 2)) * ‖P - Q‖ ^ 2)
 congr 1
 --> ⊢ √(π / (q + t ^ 2)) ^ 3 * √(π / (p + s)) ^ 3 = √(π / p) ^ 3 * √(π / q) ^ 3 * (√(p * q / (p + q)) / √(p * q / (p + q) + t ^ 2)) ^ 3
 · simp only [←mul_pow]; congr 1
   --> ⊢ √(π / (q + t ^ 2)) * √(π / (p + s)) = √(π / p) * √(π / q) * (√(p * q / (p + q)) / √(p * q / (p + q) + t ^ 2))
   rw [←sq_eq_sq₀ (by positivity) (by positivity)]
   --> ⊢ (√(π / (q + t ^ 2)) * √(π / (p + s))) ^ 2 = (√(π / p) * √(π / q) * …) ^ 2
   simp (disch:=positivity) only [mul_pow,div_pow,sq_sqrt,s]; field_simp; /-> ⊢ q * p + t ^ 2 * (p + q) = (q + t ^ 2) * p + q * t ^ 2 -/ ring
 --> ⊢ rexp (-(p * s / (p + s)) * ‖P - Q‖ ^ 2) = rexp (-(p * q / (p + q) * t ^ 2 / (p * q / (p + q) + t ^ 2)) * ‖P - Q‖ ^ 2)
 · congr 3; simp only [s]; field_simp; /-> ⊢ p * q + t ^ 2 * (p + q) = p * (q + t ^ 2) + q * t ^ 2 -/ ring
def ev (k : Fin 3) : Space := EuclideanSpace.single k 1
def dd (f : Space → ℝ) (k : Fin 3) (x : Space) := fderiv ℝ f x (ev k)
lemma Gd (a A k x) : dd (G a A) k x= -2*a*(x k-A k)*G a A x := by
 have : HasFDerivAt (G a A) _ x := ((((hasFDerivAt_id x).sub_const A).norm_sq).const_mul (-a)).exp
 rw [dd,this.fderiv]; simp [ev,G,EuclideanSpace.inner_single_right]; ring
lemma G2 {p} (h : 0<p) : Has (fun x : Space => ‖x‖^2*G p 0 x) (3/(2*p)*√(π/p)^3) := by
 refine hpos ?_ (by positivity)
 --> ⊢ ∫ (x : Space), ‖x‖ ^ 2 * G p 0 x = 3 / (2 * p) * √(π / p) ^ 3
 rw [←(Gi h 0).2]; simp only [G,sub_zero]
 --> ⊢ ∫ (x : Space), ‖x‖ ^ 2 * rexp (-p * ‖x‖ ^ 2) = 3 / (2 * p) * ∫ (x : Space), rexp (-p * ‖x‖ ^ 2)
 rw [integral_fun_norm_addHaar volume (fun r => r^2*exp (-p*r^2)),integral_fun_norm_addHaar volume (fun r => exp (-p*r^2))]
 --> ⊢ Module.finrank ℝ Space • volume.real (Metric.ball 0 1) • ∫ (y : ℝ) in Set.Ioi 0, y ^ (Module.finrank ℝ Space - 1) • (y ^ 2 * rexp (-p * y ^ 2)) = 3 / (2 * p) * Module.finrank ℝ Space • volume.real (Metric.ball 0 1) • ∫ (y : ℝ) in Set.Ioi 0, y ^ (Module.finrank ℝ Space - 1) • rexp (-p * y ^ 2)
 have a := integral_rpow_mul_exp_neg_mul_rpow (q:=2) two_pos (by norm_num) h
 --> a : ∫ (x : ℝ) in Set.Ioi 0, x ^ 2 * rexp (-p * x ^ 2) = p ^ (-(2 + 1) / 2) * (1 / 2) * Gamma ((2 + 1) / 2)
 have b := integral_rpow_mul_exp_neg_mul_rpow (q:=4) two_pos (by norm_num) h
 --> b : ∫ (x : ℝ) in Set.Ioi 0, x ^ 4 * rexp (-p * x ^ 2) = p ^ (-(4 + 1) / 2) * (1 / 2) * Gamma ((4 + 1) / 2)
 rw [show ((4:ℝ)+1)/2=(2+1)/2+1 by norm_num,Gamma_add_one (by norm_num),show -((4:ℝ)+1)/2= -(2+1)/2-1 by norm_num,rpow_sub_one h.ne'] at b
 --> b : … = p ^ (-(2 + 1) / 2) / p * (1 / 2) * ((2 + 1) / 2 * Gamma ((2 + 1) / 2))
 simp only [rpow_ofNat] at a b
 simp only [finrank_euclideanSpace_fin,smul_eq_mul,←mul_assoc,←pow_add,Nat.reduceSub,Nat.reduceAdd,a,b,nsmul_eq_mul]; /-> ⊢ ↑3 * volume.real (Metric.ball 0 1) * (p ^ (-(2 + 1) / 2) / p) * (1 / 2) * ((2 + 1) / 2) * Gamma ((2 + 1) / 2) = 3 / (2 * p) * ↑3 * volume.real (Metric.ball 0 1) * p ^ (-(2 + 1) / 2) * (1 / 2) * Gamma ((2 + 1) / 2) -/ ring
lemma G1 {p} (h : 0<p) (k) : Has (fun x : Space => x k*G p 0 x) 0 := by
 constructor
 --> ⊢ Integrable (fun x => x.ofLp k * G p 0 x) volume
 · refine ((G2 h).add (Gi h 0)).1.mono' (Continuous.aestronglyMeasurable (by fun_prop)) (.of_forall fun x => ?_)
   --> x : Space  ⊢ ‖x.ofLp k * G p 0 x‖ ≤ ‖x‖ ^ 2 * G p 0 x + G p 0 x
   have : ‖x k‖≤‖x‖^2+1 := by nlinarith [PiLp.norm_apply_le x k,sq_nonneg (‖x‖-1)]
   rw [norm_mul,norm_of_nonneg (Gp ..).le]; /-> ⊢ ‖x.ofLp k‖ * G p 0 x ≤ ‖x‖ ^ 2 * G p 0 x + G p 0 x -/ nlinarith [Gp p 0 x]
 --> ⊢ ∫ (x : Space), (fun x => x.ofLp k * G p 0 x) x = 0
 · have := integral_neg_eq_self (fun x : Space => x k*G p 0 x) volume
   --> this : ∫ (x : Space), (-x).ofLp k * G p 0 (-x) = ∫ (x : Space), x.ofLp k * G p 0 x
   simp [G,integral_neg] at this ⊢; /-> this : -∫ (a : Space), a.ofLp k * rexp (-(p * ‖a‖ ^ 2)) = ∫ (x : Space), x.ofLp k * rexp (-(p * ‖x‖ ^ 2))  ⊢ ∫ (x : Space), x.ofLp k * rexp (-(p * ‖x‖ ^ 2)) = 0 -/ linarith
lemma Gt {a b} (h : 0<a) (k : 0<b) (A B) : Has (fun x => ∑ k,dd (G a A) k x*dd (G b B) k x/2) (ov a b (‖A-B‖^2)*(3*red a b-2*red a b^2*‖A-B‖^2)) := by
 have p := add_pos h k
 --> p : 0 < a + b
 have H := (((G2 p).add (hsum univ fun k _ => (G1 p k).mul ((a-b)/(a+b)*(A k-B k)))).add ((Gi p 0).mul (-a*b/(a+b)^2*‖A-B‖^2))).mul (2*a*b*exp (-(a*b/(a+b))*‖A-B‖^2))
 have sh {f : Space → ℝ} {v} (H : Has f v) : Has (fun x => f (x-cen a b A B)) v := ⟨H.1.comp_sub_right _,(integral_sub_right_eq_self _ _).trans H.2⟩
 refine (sh H).to (fun x => ?_) (by simp only [ov,red,mul_zero,sum_const_zero]; field_simp; /-> ⊢ (a + b) * (3 * √(π / (a + b)) ^ 3 + 2 * (a + b) * 0) + -(2 * a * b * ‖A - B‖ ^ 2 * √(π / (a + b)) ^ 3) = √(π / (a + b)) ^ 3 * ((a + b) * 3 - 2 * a * b * ‖A - B‖ ^ 2) -/ ring)
 --> x : Space
 --> ⊢ 2 * a * b * rexp (-(a * b / (a + b)) * ‖A - B‖ ^ 2) * (‖x - cen a b A B‖ ^ 2 * G (a + b) 0 (x - cen a b A B) + ∑ i, (a - b) / (a + b) * (A.ofLp i - B.ofLp i) * ((x - cen a b A B).ofLp i * G (a + b) 0 (x - cen a b A B)) + -a * b / (a + b) ^ 2 * ‖A - B‖ ^ 2 * G (a + b) 0 (x - cen a b A B)) = …
 trans (∑ k,2*a*b*(x k-A k)*(x k-B k))*(G a A x*G b B x)
 --> ⊢ … = (∑ k, 2 * a * b * (x.ofLp k - A.ofLp k) * (x.ofLp k - B.ofLp k)) * (G a A x * G b B x)
 · rw [GG h k,show G (a+b) 0 (x-cen a b A B)=G (a+b) (cen a b A B) x by simp [G]]
   --> ⊢ … * (‖x - cen a b A B‖ ^ 2 * G (a + b) (cen a b A B) x + ∑ i, … * ((x - cen a b A B).ofLp i * G (a + b) (cen a b A B) x) + -a * b / (a + b) ^ 2 * ‖A - B‖ ^ 2 * G (a + b) (cen a b A B) x) = … * (rexp (-(a * b / (a + b)) * ‖A - B‖ ^ 2) * G (a + b) (cen a b A B) x)
   generalize G _ _ _=u; generalize rexp _=w
   --> u w : ℝ
   --> ⊢ 2 * a * b * w * (‖x - cen a b A B‖ ^ 2 * u + ∑ i, … * ((x - cen a b A B).ofLp i * u) + -a * b / (a + b) ^ 2 * ‖A - B‖ ^ 2 * u) = … * (w * u)
   simp [ns,cen,Fin.sum_univ_three]; field_simp; ring
 --> ⊢ (∑ k, 2 * a * b * (x.ofLp k - A.ofLp k) * (x.ofLp k - B.ofLp k)) * (G a A x * G b B x) = …
 · simp only [Gd,Fin.sum_univ_three]; ring
lemma hprod {n} {f : Fin n → Space → ℝ} {s : Fin n → ℝ} (h : ∀ k,Has (f k) (s k)) : Has (fun x : Fin n → Space => ∏ k,f k (x k)) (∏ k,s k) :=
 ⟨Integrable.fintype_prod fun k => (h k).1,by rw [integral_fintype_prod_volume_eq_prod]; simp only [fun k => (h k).2]⟩
lemma hsplit {n} (i : Fin (n+1)) {f : Space×(Fin n → Space) → ℝ} {v} (h : Has f v) : Has (fun x : Fin (n+1) → Space => f (x i,fun k => x (i.succAbove k))) v := by
 have m := volume_preserving_piFinSuccAbove (fun _ => Space) i
 exact ⟨m.integrable_comp_of_integrable h.1,(m.integral_comp' f).trans h.2⟩
lemma hone {f : Fin 6 → Space → ℝ} {s : Fin 6 → ℝ} (h : ∀ k,Has (f k) (s k)) (i : Fin 6) {g : Space → ℝ} {v} (H : Has g v) : Has (fun x : X => g (x i)*∏ k,if k=i then 1 else f k (x k)) (v*∏ k,if k=i then 1 else s k) := by
 refine (hprod (f:=fun k => if k=i then g else f k) (s:=fun k => if k=i then v else s k) (fun k => by split_ifs; exacts [H,h k])).to (fun x => ?_) ?_ <;> simp [Fin.prod_univ_succAbove _ i]
lemma htwo {f : Fin 6 → Space → ℝ} {s : Fin 6 → ℝ} (h : ∀ k,Has (f k) (s k)) (i j : Fin 6) (n : j≠i) {g : Space×Space → ℝ} {v} (H : Has g v) : Has (fun x : X => g (x i,x j)*∏ k,if k=i ∨ k=j then 1 else f k (x k)) (v*∏ k,if k=i ∨ k=j then 1 else s k) := by
 obtain ⟨j,rfl⟩ := Fin.exists_succAbove_eq n
 --> j : Fin 5;  n : i.succAbove j ≠ i
 --> ⊢ Has (fun x => g (x i, x (i.succAbove j)) * ∏ k, if k = i ∨ k = i.succAbove j then 1 else f k (x k)) (v * ∏ k, if k = i ∨ k = i.succAbove j then 1 else s k)
 have A {r : (Fin 4 → Space) → ℝ} {w} (R : Has r w) : Has (fun x : Space×(Fin 5 → Space) => g (x.1,x.2 j)*r (fun k => x.2 (j.succAbove k))) (v*w) := by
  let e := ((MeasurableEquiv.refl Space).prodCongr (MeasurableEquiv.piFinSuccAbove (fun _ => Space) j)).trans MeasurableEquiv.prodAssoc.symm
  have m : MeasurePreserving e volume volume := (volume_preserving_prodAssoc.symm _).comp ((MeasurePreserving.id volume).prod (volume_preserving_piFinSuccAbove (fun _ => Space) j))
  exact ⟨m.integrable_comp_of_integrable (H.1.mul_prod R.1),(m.integral_comp' (fun z => g z.1*r z.2)).trans ((integral_prod_mul g r).trans (by rw [H.2,R.2]))⟩
 refine (hsplit i (A (hprod fun k => h (i.succAbove (j.succAbove k))))).to (fun x => ?_) ?_ <;> simp [Fin.prod_univ_succAbove _ i,Fin.prod_univ_succAbove _ j]
def Z (z : ℝ) : Space := !₂[0,0,z]
lemma Zd (a b) : ‖Z a-Z b‖^2=(a-b)^2 := by simp [ns,Z]
lemma Zc (i j) : cen (al i) (al j) (Z (zz i)) (Z (zz j))=Z (pz i j) := by
 ext k; fin_cases k <;> simp [cen,Z,pz]; /-> ⊢ al i / (al i + al j) * zz i + al j / (al i + al j) * zz j = (al i * zz i + al j * zz j) / (al i + al j) -/ ring
def vn (y : Space) := -4*(1/‖y-Z (-1.4)‖+1/‖y-Z 1.4‖)
def ve (x : X) := ∑ i,∑ j,if j < i then 1/‖x i-x j‖ else 0
lemma Veq (x) : states.potential x=∑ i,vn (x i)+ve x+40/7 := by
 have : ‖Z (-1.4)-Z 1.4‖=2.8 := by rw [←sq_eq_sq₀ (norm_nonneg _) (by norm_num),Zd]; /-> ⊢ (-1.4 - 1.4) ^ 2 = 2.8 ^ 2 -/ norm_num
 have e : nuclei=[(4,Z (-1.4)),(4,Z 1.4)] := rfl
 simp only [states,Particles.restrict,molecule,coulomb,e,nuclearRepulsion,List.map,List.sum_cons,List.sum_nil,this,ve,←sum_filter,filter_gt_eq_Iio,vn,Fin.sum_univ_six]; ring
def Loc (w : X → ℝ) := ∀ f : X → ℝ,Continuous f → HasCompactSupport f → Integrable fun x => w x*f x
lemma loc {w : X → ℝ} (h : Integrable fun x => w x*∏ k,G 1 0 (x k)) : Loc w := by
 intro f c s
 --> f : X → ℝ;  c : Continuous f;  s : HasCompactSupport f  ⊢ Integrable (fun x => w x * f x) volume
 have p (x : X) : ∏ k,G 1 0 (x k)≠0 := (prod_pos fun _ _ => Gp ..).ne'
 refine (h.locallyIntegrable.integrable_smul_left_of_hasCompactSupport (c.mul (Continuous.inv₀ (by fun_prop) p)) s.mul_right).congr (.of_forall fun x => ?_)
 --> x : X
 --> ⊢ (fun x => (f * (fun x => ∏ k, G 1 0 (x k))⁻¹) x • (w x * ∏ k, G 1 0 (x k))) x = (fun x => w x * f x) x
 have := p x
 --> this : ∏ k, G 1 0 (x k) ≠ 0
 dsimp; /-> ⊢ f x * (∏ k, G 1 0 (x k))⁻¹ * (w x * ∏ k, G 1 0 (x k)) = w x * f x -/ field_simp
lemma pr1 (f : Fin 6 → ℝ) (i) : ∏ k,f k=f i*∏ k,if k=i then 1 else f k := by simp [Fin.prod_univ_succAbove _ i]
lemma pr2 (f : Fin 6 → ℝ) (i j) (n : j≠i) : ∏ k,f k=f i*f j*∏ k,if k=i ∨ k=j then 1 else f k := by
 obtain ⟨j,rfl⟩ := Fin.exists_succAbove_eq n
 simp [Fin.prod_univ_succAbove _ i,Fin.prod_univ_succAbove _ j,mul_assoc]
lemma Vloc : Loc states.potential := by
 intro f c s
 --> f : X → ℝ;  c : Continuous f;  s : HasCompactSupport f
 --> ⊢ Integrable (fun x => states.potential x * f x) volume
 have a (i A) := loc (w:=fun x => 1/‖x i-A‖) ((hone (fun _ => Gi one_pos 0) i (Gn one_pos 0 A)).to (fun x => by rw [pr1 (fun k => G 1 0 (x k)) i]; ring) rfl).1 f c s
 --> a : ∀ (i : Fin 6) (A : Space), Integrable (fun x => (fun x => 1 / ‖x i - A‖) x * f x) volume
 have b (i j : Fin 6) : Integrable fun x : X => (if j < i then 1/‖x i-x j‖ else 0)*f x := by
  split_ifs with h
  --> h : j < i  ⊢ Integrable (fun x => 1 / ‖x i - x j‖ * f x) volume
  · exact loc ((htwo (fun _ => Gi one_pos 0) i j h.ne (Ge one_pos one_pos 0 0)).to (fun x => by rw [pr2 (fun k => G 1 0 (x k)) i j h.ne]; ring) rfl).1 f c s
  --> h : ¬j < i  ⊢ Integrable (fun x => 0 * f x) volume
  · simp
 simp only [Veq,ve,vn,add_mul,sum_mul,mul_assoc]
 --> ⊢ Integrable (fun x => ∑ x_1, -4 * (1 / ‖x x_1 - Z (-1.4)‖ * f x + 1 / ‖x x_1 - Z 1.4‖ * f x) + ∑ x_1, ∑ i, (if i < x_1 then 1 / ‖x x_1 - x i‖ else 0) * f x + 40 / 7 * f x) volume
 exact ((integrable_finset_sum _ fun i _ => ((a i _).add (a i _)).const_mul _).add (integrable_finset_sum _ fun i _ => integrable_finset_sum _ fun j _ => b i j)).add ((c.integrable_of_hasCompactSupport s).const_mul _)
def DD (f : X → ℝ) (i : Fin 6) (k : Fin 3) (x : X) := fderiv ℝ f x (Pi.single i (ev k))
abbrev Sm (f : X → ℝ) := ContDiff ℝ (⊤:ℕ∞) f
lemma Dc {f} (h : Sm f) (i k) : Continuous (DD f i k) := (h.continuous_fderiv (by simp)).clm_apply continuous_const
lemma Ds {f} (h : HasCompactSupport f) (i k) : HasCompactSupport (DD f i k) := h.fderiv_apply ℝ _
lemma ic {f g : X → ℝ} (s : HasCompactSupport g) (c : Continuous g) (d : Continuous f) : Integrable fun x => f x*g x := (d.mul c).integrable_of_hasCompactSupport s.mul_left
lemma hs {f : X → ℝ} (h : Integrable f) : Has f (∫ x,f x) := ⟨h,rfl⟩
def K (f g : X → ℝ) (x : X) := ∑ i,∑ k,DD f i k x*DD g i k x/2
lemma Ki {f g} (a : Sm f) (b : Sm g) (s : HasCompactSupport g) : Integrable (K f g) := integrable_finset_sum _ fun i _ => integrable_finset_sum _ fun k _ => (ic (Ds s i k) (Dc b i k) (Dc a i k)).div_const 2
def En (f g : X → ℝ) := ∫ x,K f g x+states.potential x*(f x*g x)
lemma Eeq (f) : states.energy f=En f f := by
 simp [Particles.energy,En,kinetic,K,DD,ev,sq,show ∀ i,states.mass i=1 from fun _ => rfl]
structure Pr (f g : X → ℝ) (s e : ℝ) : Prop where
 a : Sm f
 b : Sm g
 k : Integrable (K f g)
 s : Has (fun x => f x*g x) s
 e : Has (fun x => K f g x+states.potential x*(f x*g x)) e
lemma prc {f g} (a : Sm f) (b : Sm g) (s : HasCompactSupport g) : Pr f g (∫ x,f x*g x) (En f g) :=
 ⟨a,b,Ki a b s,hs (ic s b.continuous a.continuous),hs ((Ki a b s).add (Vloc _ (a.continuous.mul b.continuous) s.mul_left))⟩
lemma Pr.sy {f g s e} (h : Pr f g s e) : Pr g f s e := by
 have : K g f=K f g := by ext x; /-> x : X  ⊢ K g f x = K f g x -/ simp only [K,mul_comm]
 exact ⟨h.b,h.a,this ▸ h.k,h.s.to (fun _ => mul_comm ..) rfl,h.e.to (fun _ => by rw [this]; ring) rfl⟩
lemma Pr.add {f g s e u t d} (h : Pr f g s e) (k : Pr u g t d) : Pr (f+u) g (s+t) (e+d) := by
 have : K (f+u) g=K f g+K u g := by ext x; /-> x : X  ⊢ K (f + u) g x = (K f g + K u g) x -/ simp [K,DD,fderiv_add (h.a.differentiable (by simp) x) (k.a.differentiable (by simp) x),add_mul,add_div,sum_add_distrib]
 exact ⟨h.a.add k.a,h.b,this ▸ h.k.add k.k,(h.s.add k.s).to (fun _ => by dsimp; ring) rfl,(h.e.add k.e).to (fun _ => by rw [this]; dsimp; ring) rfl⟩
lemma Pr.mul {f g s e} (h : Pr f g s e) (c : ℝ) : Pr (c•f) g (c*s) (c*e) := by
 have : K (c•f) g=fun x => c*K f g x := by ext x; /-> x : X  ⊢ K (c • f) g x = c * K f g x -/ simp [K,DD,fderiv_const_smul (h.a.differentiable (by simp) x),mul_sum,mul_assoc,mul_div_assoc]
 exact ⟨h.a.const_smul c,h.b,this ▸ h.k.const_mul c,(h.s.mul c).to (fun _ => by dsimp; ring) rfl,(h.e.mul c).to (fun _ => by rw [this]; dsimp; ring) rfl⟩
lemma psum {f : ℕ → X → ℝ} {g} {s e : ℕ → ℝ} (n) (h : ∀ i<n+1,Pr (f i) g (s i) (e i)) : Pr (∑ i∈range (n+1),f i) g (∑ i∈range (n+1),s i) (∑ i∈range (n+1),e i) := by
 induction n with
 --> h : ∀ i < 0 + 1, Pr (f i) g (s i) (e i)
 --> ⊢ Pr (∑ i ∈ range (0 + 1), f i) g (∑ i ∈ range (0 + 1), s i) (∑ i ∈ range (0 + 1), e i)
 | zero => simpa using h 0 (by simp)
 --> H : (∀ i < n + 1, Pr (f i) g (s i) (e i)) → Pr (∑ i ∈ range (n + 1), f i) g (∑ i ∈ range (n + 1), s i) (∑ i ∈ range (n + 1), e i)
 --> h : ∀ i < n + 1 + 1, Pr (f i) g (s i) (e i)
 --> ⊢ Pr (∑ i ∈ range (n + 1 + 1), f i) g (∑ i ∈ range (n + 1 + 1), s i) (∑ i ∈ range (n + 1 + 1), e i)
 | succ n H => simp only [sum_range_succ _ (n+1)]; /-> ⊢ Pr (∑ i ∈ range (n + 1), f i + f (n + 1)) g (∑ i ∈ range (n + 1), s i + s (n + 1)) (∑ i ∈ range (n + 1), e i + e (n + 1)) -/ exact (H fun i _ => h i (by omega)).add (h _ (by omega))
def orb (a : ℕ) (x : Space) := ∑ i∈range 34,co a i*G (al i) (Z (zz i)) x
@[fun_prop] lemma os (a) : ContDiff ℝ (⊤:ℕ∞) (orb a) := by unfold orb; /-> ⊢ ContDiff ℝ ↑⊤ fun x => ∑ i ∈ range 34, co a i * G (al i) (Z (zz i)) x -/ fun_prop
lemma con (F : Facts) {α : Type} [MeasureSpace α] (a b) {f : ℕ → ℕ → α → ℝ} {v : ℕ → ℕ → ℝ} (h : ∀ i j,0<al i → 0<al j → Has (f i j) (v i j)) : Has (fun x => ∑ i∈range 34,∑ j∈range 34,co a i*co b j*f i j x) (∑ i∈range 34,∑ j∈range 34,co a i*co b j*v i j) :=
 hsum _ fun i p => hsum _ fun j q => (h i j (F.1 i (mem_range.1 p)).1 (F.1 j (mem_range.1 q)).1).mul _
macro "sc" : tactic => `(tactic| ((repeat (refine sum_congr rfl fun _ _ => ?_)); ring))
lemma OS (F : Facts) (a b) : Has (fun x => orb a x*orb b x) (oS a b) :=
 (con F a b fun i j p q => Go p q (Z (zz i)) (Z (zz j))).to (fun x => by simp only [orb,sum_mul_sum]; sc) (by simp only [Zd,oS,ps])
lemma OV (F : Facts) (a b z) : Has (fun x => orb a x*orb b x/‖x-Z z‖) (oV a b z) := by
 refine (con F a b fun i j p q => (Gn (add_pos p q) (Z (pz i j)) (Z z)).mul (exp (-(al i*al j/(al i+al j))*(zz i-zz j)^2))).to (fun x => ?_) (by simp only [oV,ps,ov,Zd]; /-> ⊢ ∑ x ∈ range 34, ∑ x_1 ∈ range 34, co a x * co b x_1 * (rexp (-(al x * al x_1 / (al x + al x_1)) * (zz x - zz x_1) ^ 2) * (√(π / (al x + al x_1)) ^ 3 * cb (al x + al x_1) ((pz x x_1 - z) ^ 2))) = ∑ i ∈ range 34, ∑ j ∈ range 34, co a i * co b j * (√(π / (al i + al j)) ^ 3 * rexp (-(al i * al j / (al i + al j)) * (zz i - zz j) ^ 2) * cb (al i + al j) ((pz i j - z) ^ 2)) -/ sc)
 --> x : Space
 --> ⊢ ∑ i ∈ range 34, ∑ j ∈ range 34, co a i * co b j * (rexp (-(al i * al j / (al i + al j)) * (zz i - zz j) ^ 2) * (G (al i + al j) (Z (pz i j)) x / ‖x - Z z‖)) = orb a x * orb b x / ‖x - Z z‖
 simp only [orb,sum_mul_sum,sum_div]
 --> ⊢ … = ∑ x_1 ∈ range 34, ∑ i ∈ range 34, co a x_1 * G (al x_1) (Z (zz x_1)) x * (co b i * G (al i) (Z (zz i)) x) / ‖x - Z z‖
 refine sum_congr rfl fun i p => sum_congr rfl fun j q => ?_
 --> i : ℕ;  p : i ∈ range 34;  j : ℕ;  q : j ∈ range 34
 --> ⊢ … = co a i * G (al i) (Z (zz i)) x * (co b j * G (al j) (Z (zz j)) x) / ‖x - Z z‖
 rw [mul_mul_mul_comm _ (G _ _ _),GG (F.1 i (mem_range.1 p)).1 (F.1 j (mem_range.1 q)).1,Zc,Zd]; /-> ⊢ … = co a i * co b j * (rexp (-(al i * al j / (al i + al j)) * (zz i - zz j) ^ 2) * G (al i + al j) (Z (pz i j)) x) / ‖x - Z z‖ -/ ring
lemma OT (F : Facts) (a b) : Has (fun x => ∑ k,dd (orb a) k x*dd (orb b) k x/2) (∑ i∈range 34,∑ j∈range 34,co a i*co b j*pt i j) := by
 have d (a k x) : dd (orb a) k x=∑ i∈range 34,co a i*dd (G (al i) (Z (zz i))) k x := by
  have : HasFDerivAt (orb a) _ x := HasFDerivAt.fun_sum fun i _ => ((Gs (al i) (Z (zz i))).differentiable (by simp) x).hasFDerivAt.const_mul (co a i)
  --> this : HasFDerivAt (orb a) (∑ i ∈ range 34, co a i • fderiv ℝ (G (al i) (Z (zz i))) x) x
  simp [dd,this.fderiv]
 refine (con F a b fun i j p q => Gt p q (Z (zz i)) (Z (zz j))).to (fun x => ?_) (by simp only [Zd,pt,ps])
 --> x : Space
 --> ⊢ ∑ i ∈ range 34, ∑ j ∈ range 34, co a i * co b j * ∑ k, dd (G (al i) (Z (zz i))) k x * dd (G (al j) (Z (zz j))) k x / 2 = …
 simp only [d,Fin.sum_univ_three,sum_mul_sum,sum_div,←sum_add_distrib]; sc
lemma OE (F : Facts) (a b c d) : Has (fun x : Space×Space => (orb a x.1*orb b x.1)*(orb c x.2*orb d x.2)/‖x.1-x.2‖) (oE a b c d) := by
 let g := fun i => G (al i) (Z (zz i))
 have H (i j k l) (p : 0<al i) (q : 0<al j) (r : 0<al k) (s : 0<al l) : Has (fun x : Space×Space => (g i x.1*g j x.1)*(g k x.2*g l x.2)/‖x.1-x.2‖) (pe i j k l) :=
  ((Ge (add_pos p q) (add_pos r s) (Z (pz i j)) (Z (pz k l))).mul (exp (-(al i*al j/(al i+al j))*(zz i-zz j)^2)*exp (-(al k*al l/(al k+al l))*(zz k-zz l)^2))).to (fun x => by simp only [g,GG p q,GG r s,Zc,Zd]; ring) (by simp only [pe,ps,ov,Zd]; /-> i j k l : ℕ;  p : 0 < al i;  q : 0 < al j;  r : 0 < al k;  s : 0 < al l  ⊢ (long) -/ ring)
 refine (con F a b fun i j p q => con F c d fun k l r s => H i j k l p q r s).to (fun x => ?_) rfl
 --> x : Space × Space
 --> ⊢ ∑ i ∈ range 34, ∑ j ∈ range 34, co a i * co b j * ∑ i_1 ∈ range 34, ∑ j_1 ∈ range 34, co c i_1 * co d j_1 * (g i x.1 * g j x.1 * (g i_1 x.2 * g j_1 x.2) / ‖x.1 - x.2‖) = …
 unfold orb; rw [sum_mul_sum (range 34) (range 34) (fun i => co a i*_),sum_mul_sum (range 34) (range 34) (fun i => co c i*_)]
 --> ⊢ … = ((∑ i ∈ range 34, ∑ j ∈ range 34, co a i * G (al i) (Z (zz i)) x.1 * (co b j * G (al j) (Z (zz j)) x.1)) * ∑ i ∈ range 34, ∑ j ∈ range 34, co c i * G (al i) (Z (zz i)) x.2 * (co d j * G (al j) (Z (zz j)) x.2)) / ‖x.1 - x.2‖
 simp only [sum_mul]; simp only [mul_sum,sum_div,g]; sc
def PP (a : Fin 6 → ℕ) (x : X) := ∏ k,orb (a k) (x k)
lemma Pd (a i k x) : DD (PP a) i k x=dd (orb (a i)) k (x i)*∏ j,if j=i then 1 else orb (a j) (x j) := by
 have : HasFDerivAt (PP a) _ x := HasFDerivAt.finset_prod (u:=univ) fun j _ => ((os (a j)).differentiable (by simp) (x j)).hasFDerivAt.comp (g:=orb (a j)) (f:=fun x : X => x j) x (hasFDerivAt_apply (𝕜:=ℝ) j x)
 --> this : HasFDerivAt (PP a) (∑ i, (∏ j ∈ univ.erase i, orb (a j) (x j)) • fderiv ℝ (orb (a i)) (x i) ∘SL ContinuousLinearMap.proj i) x
 rw [DD,this.fderiv,ContinuousLinearMap.sum_apply,sum_eq_single i]
 --> ⊢ ((∏ j ∈ univ.erase i, orb (a j) (x j)) • fderiv ℝ (orb (a i)) (x i) ∘SL ContinuousLinearMap.proj i) (Pi.single i (ev k)) = …
 · simp [dd,prod_ite,filter_ne',mul_comm]
 --> ⊢ ∀ b ∈ univ, b ≠ i → ((∏ j ∈ univ.erase b, orb (a j) (x j)) • fderiv ℝ (orb (a b)) (x b) ∘SL ContinuousLinearMap.proj b) (Pi.single i (ev k)) = 0
 · intro j _ h; /-> j : Fin 6;  a✝ : j ∈ univ;  h : j ≠ i  ⊢ ((∏ j ∈ univ.erase j, orb (a j) (x j)) • fderiv ℝ (orb (a j)) (x j) ∘SL ContinuousLinearMap.proj j) (Pi.single i (ev k)) = 0 -/ simp [h]
 --> ⊢ i ∉ univ → ((∏ j ∈ univ.erase i, orb (a j) (x j)) • fderiv ℝ (orb (a i)) (x i) ∘SL ContinuousLinearMap.proj i) (Pi.single i (ev k)) = 0
 · simp
lemma PPP (F : Facts) (a b) : Pr (PP a) (PP b) (∏ k,oS (a k) (b k)) (∑ i,(oH (a i) (b i)*(∏ k,if k=i then 1 else oS (a k) (b k))+∑ j,if j < i then oE (a i) (b i) (a j) (b j)*∏ k,if k=i ∨ k=j then 1 else oS (a k) (b k) else 0)+40/7*∏ k,oS (a k) (b k)) := by
 have S (k) := OS F (a k) (b k)
 --> S : ∀ (k : Fin 6), Has (fun x => orb (a k) x * orb (b k) x) (oS (a k) (b k))
 have m (x) : PP a x*PP b x=∏ k,orb (a k) (x k)*orb (b k) (x k) := prod_mul_distrib.symm
 have s := (hprod S).to (fun x => (m x).symm) rfl
 --> s : Has (fun x => PP a x * PP b x) (∏ k, oS (a k) (b k))
 have k : K (PP a) (PP b)=fun x => ∑ i,(∑ k,dd (orb (a i)) k (x i)*dd (orb (b i)) k (x i)/2)*∏ j,if j=i then 1 else orb (a j) (x j)*orb (b j) (x j) := by
  ext x; refine sum_congr rfl fun i _ => ?_
  --> x : X;  i : Fin 6;  x✝ : i ∈ univ  ⊢ ∑ k, DD (PP a) i k x * DD (PP b) i k x / 2 = …
  simp [Pd,Fin.prod_univ_succAbove _ i,prod_mul_distrib,Fin.sum_univ_three]; ring
 have e (i j : Fin 6) : Has (fun x : X => (if j < i then 1/‖x i-x j‖ else 0)*(PP a x*PP b x)) (if j < i then oE (a i) (b i) (a j) (b j)*∏ k,if k=i ∨ k=j then 1 else oS (a k) (b k) else 0) := by
  split_ifs with h
  --> h : j < i  ⊢ Has (fun x => 1 / ‖x i - x j‖ * (PP a x * PP b x)) (oE (a i) (b i) (a j) (b j) * …)
  · exact (htwo S i j h.ne (OE F (a i) (b i) (a j) (b j))).to (fun x => by symm; rw [m,pr2 _ i j h.ne]; ring) rfl
  --> h : ¬j < i  ⊢ Has (fun x => 0 * (PP a x * PP b x)) 0
  · simpa using has0
 refine ⟨by unfold Sm PP; fun_prop,by unfold Sm PP; fun_prop,?_,s,?_⟩
 --> ⊢ Integrable (K (PP a) (PP b)) volume
 · rw [k]; /-> ⊢ Integrable (fun x => ∑ i, (∑ k, dd (orb (a i)) k (x i) * dd (orb (b i)) k (x i) / 2) * ∏ j, if j = i then 1 else orb (a j) (x j) * orb (b j) (x j)) volume -/ exact (hsum univ fun i _ => hone S i (OT F (a i) (b i))).1
 --> ⊢ Has (fun x => K (PP a) (PP b) x + states.potential x * (PP a x * PP b x)) …
 refine ((hsum univ fun i _ => (hone S i ((OT F (a i) (b i)).add (((OV F (a i) (b i) (-1.4)).add (OV F (a i) (b i) 1.4)).mul (-4)))).add (hsum univ fun j _ => e i j)).add (s.mul (40/7))).to (fun x => ?_) rfl
 --> x : X
 --> ⊢ ∑ i, (((∑ k, dd (orb (a i)) k (x i) * dd (orb (b i)) k (x i) / 2 + -4 * (orb (a i) (x i) * orb (b i) (x i) / ‖x i - Z (-1.4)‖ + orb (a i) (x i) * orb (b i) (x i) / ‖x i - Z 1.4‖)) * ∏ k, if k = i then 1 else orb (a k) (x k) * orb (b k) (x k)) + ∑ i_1, (if i_1 < i then 1 / ‖x i - x i_1‖ else 0) * (PP a x * PP b x)) + 40 / 7 * (PP a x * PP b x) = …
 rw [k,Veq,add_mul,add_mul,ve,sum_mul,sum_mul,←add_assoc,←sum_add_distrib,←sum_add_distrib]
 --> ⊢ … = ∑ x_1, (((∑ k, dd (orb (a x_1)) k (x x_1) * dd (orb (b x_1)) k (x x_1) / 2) * ∏ j, if j = x_1 then 1 else orb (a j) (x j) * orb (b j) (x j)) + (vn (x x_1) * (PP a x * PP b x) + (∑ j, if j < x_1 then 1 / ‖x x_1 - x j‖ else 0) * (PP a x * PP b x))) + 40 / 7 * (PP a x * PP b x)
 congr 1; refine sum_congr rfl fun i _ => ?_
 --> i : Fin 6;  x✝ : i ∈ univ
 --> ⊢ … + … = ((∑ k, dd (orb (a i)) k (x i) * dd (orb (b i)) k (x i) / 2) * ∏ j, if j = i then 1 else orb (a j) (x j) * orb (b j) (x j)) + (vn (x i) * (PP a x * PP b x) + (∑ j, if j < i then 1 / ‖x i - x j‖ else 0) * (PP a x * PP b x))
 rw [←sum_mul,(m x).trans (pr1 _ i),vn]; /-> ⊢ … + (∑ i_1, if i_1 < i then 1 / ‖x i - x i_1‖ else 0) * (orb (a i) (x i) * orb (b i) (x i) * ∏ k, if k = i then 1 else orb (a k) (x k) * orb (b k) (x k)) = … + (-4 * (1 / ‖x i - Z (-1.4)‖ + 1 / ‖x i - Z 1.4‖) * (orb (a i) (x i) * orb (b i) (x i) * ∏ k, if k = i then 1 else orb (a k) (x k) * orb (b k) (x k)) + … * (orb (a i) (x i) * orb (b i) (x i) * ∏ k, if k = i then 1 else orb (a k) (x k) * orb (b k) (x k))) -/ ring
def W (a : ℕ) : X → ℝ := ∑ t∈range 72,sg t•PP fun k => ix a t k
lemma WW (F : Facts) (a b) : Pr (W a) (W b) (mS a b) (mH a b) := by
 have := psum 71 fun s _ => (psum 71 fun t _ => (PPP F (fun k => ix a s k) (fun k => ix b t k)).sy.mul (sg t)).sy.mul (sg s)
 simp only [Nat.reduceAdd,mul_sum (range 72),←mul_assoc] at this
 simp only [W,mS,mH,Finset.sum_range (n:=6),Finset.prod_range (n:=6),Fin.val_inj,Fin.val_fin_lt]
 exact this
def Q (x : X) := ∑ i,‖x i‖^2
def dt (o : ℕ) (x y z : Space) := orb 0 x*(orb 1 y*orb o z-orb o y*orb 1 z)-orb 1 x*(orb 0 y*orb o z-orb o y*orb 0 z)+orb o x*(orb 0 y*orb 1 z-orb 1 y*orb 0 z)
lemma We (a x) : W a x=dt (2*a+2) (x 0) (x 1) (x 2)*dt (2*a+3) (x 3) (x 4) (x 5)+dt (2*a+3) (x 0) (x 1) (x 2)*dt (2*a+2) (x 3) (x 4) (x 5) := by
 simp only [W,Finset.sum_apply,Pi.smul_apply,PP,Fin.prod_univ_six]
 --> ⊢ ∑ x_1 ∈ range 72, sg x_1 • (orb (ix a x_1 ↑0) (x 0) * orb (ix a x_1 ↑1) (x 1) * orb (ix a x_1 ↑2) (x 2) * orb (ix a x_1 ↑3) (x 3) * orb (ix a x_1 ↑4) (x 4) * orb (ix a x_1 ↑5) (x 5)) = …
 simp [sum_range_succ,ix,pm,sg,dt]; ring
lemma oneg (F : Facts) (o) (h : o<6) (x) : orb o (-x)=(-1)^o*orb o x := by
 rw [orb,←sum_range_reflect,orb,mul_sum]
 --> ⊢ ∑ j ∈ range 34, co o (34 - 1 - j) * G (al (34 - 1 - j)) (Z (zz (34 - 1 - j))) (-x) = ∑ i ∈ range 34, (-1) ^ o * (co o i * G (al i) (Z (zz i)) x)
 refine sum_congr rfl fun i p => ?_
 --> i : ℕ;  p : i ∈ range 34  ⊢ co o (34 - 1 - i) * G (al (34 - 1 - i)) (Z (zz (34 - 1 - i))) (-x) = …
 obtain ⟨_,a,b,c⟩ := F.1 i (mem_range.1 p)
 --> left✝ : 0 < al i;  a : al (33 - i) = al i;  b : zz (33 - i) = -zz i
 --> c : ∀ o < 6, co o (33 - i) = (-1) ^ o * co o i
 simp only [Nat.reduceSub,a,b,c o h,G,mul_assoc]; congr 4; simp [ns,Z]; /-> ⊢ (-x.ofLp 2 + zz i) ^ 2 = (x.ofLp 2 - zz i) ^ 2 -/ ring
lemma allow (F : Facts) (r : ℝ → ℝ) (a b : ℝ) : states.Allowed fun x => r (Q x)*(a*W 0 x+b*W 1 x) := by
 have q (x : X) (i j) : Q (x∘Equiv.swap i j)=Q x := Equiv.sum_comp (Equiv.swap i j) fun i => ‖x i‖^2
 have inv (g : Space → Space) (h : ∀ y z,‖g y-Z z‖^2=‖y-Z z‖^2) (x : X) : r (Q (g∘x))*(a*W 0 (g∘x)+b*W 1 (g∘x))=r (Q x)*(a*W 0 x+b*W 1 x) := by
  have o (a y) : orb a (g y)=orb a y := by simp only [orb,G,h]
  have n (y) : ‖g y‖^2=‖y‖^2 := by simpa [ns,Z] using h y 0
  simp only [We,dt,Q,Function.comp,o,n]
 refine ⟨?_,?_,?_,?_,?_⟩
 --> ⊢ (molecule 6 3 nuclei).Allowed fun x => r (Q x) * (a * W 0 x + b * W 1 x)
 · intro i j n h x
   --> i j : Fin 6;  n : i ≠ j;  h : ↑i < 3 ↔ ↑j < 3;  x : Fin 6 → Space
   --> ⊢ (fun x => r (Q x) * (a * W 0 x + b * W 1 x)) (x ∘ ⇑(Equiv.swap i j)) = -(fun x => r (Q x) * (a * W 0 x + b * W 1 x)) x
   have (a : ℕ) : W a (x∘Equiv.swap i j)= -W a x := by
    fin_cases i <;> fin_cases j <;> simp at n h <;> simp [We,Equiv.swap_apply_def] <;> unfold dt <;> ring
   simp only [q,this]; /-> ⊢ r (Q x) * (a * -W 0 x + b * -W 1 x) = -(r (Q x) * (a * W 0 x + b * W 1 x)) -/ ring
 --> ⊢ PureSpin 3 fun x => r (Q x) * (a * W 0 x + b * W 1 x)
 · intro j h x
   --> j : Fin 6;  h : 3 ≤ ↑j;  x : Fin 6 → Space
   --> ⊢ (fun x => r (Q x) * (a * W 0 x + b * W 1 x)) x = ∑ i with ↑i < 3, (fun x => r (Q x) * (a * W 0 x + b * W 1 x)) (x ∘ ⇑(Equiv.swap i j))
   have (a : ℕ) : W a x=W a (x∘Equiv.swap 0 j)+W a (x∘Equiv.swap 1 j)+W a (x∘Equiv.swap 2 j) := by
    fin_cases j <;> simp at h <;> simp [We,Equiv.swap_apply_def] <;> unfold dt <;> ring
   rw [sum_filter,Fin.sum_univ_six]; simp [q,this]; ring
 --> ⊢ HasAxialMomentum 0 fun x => r (Q x) * (a * W 0 x + b * W 1 x)
 · intro t x
   --> t : ℝ;  x : Fin 6 → Space
   --> ⊢ (fun x => r (Q x) * (a * W 0 x + b * W 1 x)) (rotateAboutZ t ∘ x) + (fun x => r (Q x) * (a * W 0 x + b * W 1 x)) (rotateAboutZ (-t) ∘ x) = 2 * cos (↑0 * t) * (fun x => r (Q x) * (a * W 0 x + b * W 1 x)) x
   have hh (t : ℝ) := inv (rotateAboutZ t) (fun y z => by simp [ns,Z,rotateAboutZ]; linear_combination (y 0^2+y 1^2)*sin_sq_add_cos_sq t) x
   --> hh : ∀ (t : ℝ), r (Q (rotateAboutZ t ∘ x)) * (a * W 0 (rotateAboutZ t ∘ x) + b * W 1 (rotateAboutZ t ∘ x)) = r (Q x) * (a * W 0 x + b * W 1 x)
   simp [hh,two_mul]
 --> ⊢ HasSign (fun r => !₂[r.ofLp 0, -r.ofLp 1, r.ofLp 2]) 1 fun x => r (Q x) * (a * W 0 x + b * W 1 x)
 · intro x; rw [one_mul]; /-> x : Fin 6 → Space  ⊢ (fun x => r (Q x) * (a * W 0 x + b * W 1 x)) (… ∘ x) = (fun x => r (Q x) * (a * W 0 x + b * W 1 x)) x -/ exact inv _ (by simp [ns,Z]) x
 --> ⊢ HasSign (fun r => -r) (-1) fun x => r (Q x) * (a * W 0 x + b * W 1 x)
 · intro x
   --> x : Fin 6 → Space
   --> ⊢ (fun x => r (Q x) * (a * W 0 x + b * W 1 x)) ((fun r => -r) ∘ x) = -1 * (fun x => r (Q x) * (a * W 0 x + b * W 1 x)) x
   have (a : ℕ) (h : a<2) : W a ((fun r => -r)∘x)= -W a x := by
    interval_cases a <;> simp (disch:=omega) only [We,dt,Function.comp,oneg F] <;> ring
   simp [this,Q]; /-> ⊢ r (∑ x_1, ‖x x_1‖ ^ 2) * (-(a * W 0 x) + -(b * W 1 x)) = -(r (∑ i, ‖x i‖ ^ 2) * (a * W 0 x + b * W 1 x)) -/ ring
def chi (x : X) := smoothTransition (1-Q x)
lemma chs : Sm chi := smoothTransition.contDiff.comp (contDiff_const.sub (ContDiff.sum fun i _ => (contDiff_apply ℝ Space i).norm_sq ℝ))
lemma chc : HasCompactSupport chi := by
 refine .intro (isCompact_closedBall 0 1) fun x h => smoothTransition.zero_of_nonpos ?_
 --> x : X;  h : x ∉ Metric.closedBall 0 1  ⊢ 1 - Q x ≤ 0
 contrapose! h
 --> h : 0 < 1 - Q x  ⊢ x ∈ Metric.closedBall 0 1
 rw [mem_closedBall_zero_iff,pi_norm_le_iff_of_nonneg zero_le_one]; intro i
 --> i : Fin 6  ⊢ ‖x i‖ ≤ 1
 have : ‖x i‖^2≤Q x := single_le_sum (fun i _ => sq_nonneg ‖x i‖) (mem_univ i)
 nlinarith
def cut (t : ℝ) (f : X → ℝ) (x : X) := chi (t•x)*f x
lemma cuts (t) {f} (h : Sm f) : Sm (cut t f) := (chs.comp (contDiff_const_smul t)).mul h
lemma cutc {t} (h : t≠0) (f) : HasCompactSupport (cut t f) := (chc.comp_smul h).mul_right
lemma limc {f s e} (h : Pr f f s e) : Tendsto (fun t => ∫ x,cut t f x*cut t f x) (𝓝 0) (𝓝 s) ∧ Tendsto (fun t => En (cut t f) (cut t f)) (𝓝 0) (𝓝 e) := by
 have c := chs.continuous
 --> c : Continuous chi
 have cf := h.a.continuous
 --> cf : Continuous f
 have dc := Dc chs
 --> dc : ∀ (i : Fin 6) (k : Fin 3), Continuous (DD chi i k)
 have df := Dc h.a
 --> df : ∀ (i : Fin 6) (k : Fin 3), Continuous (DD f i k)
 have z : chi 0=1 := by simp [chi,Q]
 have b (x) : chi x^2≤1 := pow_le_one₀ (smoothTransition.nonneg _) (smoothTransition.le_one _)
 have bb (y) (v : ℝ) : ‖chi y^2*v‖≤‖v‖ := by rw [norm_mul,norm_of_nonneg (sq_nonneg _)]; /-> ⊢ chi y ^ 2 * ‖v‖ ≤ ‖v‖ -/ exact mul_le_of_le_one_left (norm_nonneg _) (b y)
 have d (t i k x) : DD (cut t f) i k x=chi (t•x)*DD f i k x+t*DD chi i k (t•x)*f x := by
  have : HasFDerivAt (cut t f) _ x := ((chs.differentiable (by simp) (t•x)).hasFDerivAt.comp x ((hasFDerivAt_id x).const_smul t)).mul (h.a.differentiable (by simp) x).hasFDerivAt
  --> this : HasFDerivAt (cut t f) ((chi ∘ HSMul.hSMul t) x • fderiv ℝ f x + f x • fderiv ℝ chi (t • x) ∘SL (t • ContinuousLinearMap.id ℝ X)) x
  simp [DD,this.fderiv]; /-> ⊢ f x * (t * (fderiv ℝ chi (t • x)) (Pi.single i (ev k))) = t * (fderiv ℝ chi (t • x)) (Pi.single i (ev k)) * f x -/ ring
 choose C hC using fun i k => (Dc chs i k).bounded_above_of_compact_support (Ds chc i k)
 --> C : Fin 6 → Fin 3 → ℝ;  hC : ∀ (i : Fin 6) (k : Fin 3) (x : X), ‖DD chi i k x‖ ≤ C i k
 rw [←h.s.2,←h.e.2]; constructor
 --> ⊢ Tendsto (fun t => ∫ (x : X), cut t f x * cut t f x) (𝓝 0) (𝓝 (∫ (x : X), (fun x => f x * f x) x))
 · refine tendsto_integral_filter_of_dominated_convergence _ (.of_forall fun t => Continuous.aestronglyMeasurable (by unfold cut; fun_prop)) (.of_forall fun t => .of_forall fun x => ?_) h.s.1.norm (.of_forall fun x => Continuous.tendsto' (by unfold cut; fun_prop) _ _ (by simp [cut,z]))
   --> t : ℝ;  x : X  ⊢ ‖cut t f x * cut t f x‖ ≤ ‖f x * f x‖
   refine le_trans (le_of_eq ?_) (bb (t•x) _); congr 1; unfold cut; /-> ⊢ chi (t • x) * f x * (chi (t • x) * f x) = chi (t • x) ^ 2 * (f x * f x) -/ ring
 --> ⊢ Tendsto (fun t => En (cut t f) (cut t f)) (𝓝 0) (𝓝 (∫ (x : X), (fun x => K f f x + states.potential x * (f x * f x)) x))
 have v : Integrable fun x => states.potential x*(f x*f x) := (h.e.1.sub h.k).congr (.of_forall fun x => by simp)
 refine tendsto_integral_filter_of_dominated_convergence (fun x => 2*K f f x+(∑ i,∑ k,C i k^2)*(f x*f x)+‖states.potential x*(f x*f x)‖) (.of_forall fun t => ?_) ?_ (((h.k.const_mul 2).add (h.s.1.const_mul _)).add v.norm) (.of_forall fun x => Continuous.tendsto' (by simp only [K,d,cut]; fun_prop) _ _ (by simp [K,d,cut,z]))
 --> t : ℝ
 --> ⊢ AEStronglyMeasurable (fun x => K (cut t f) (cut t f) x + states.potential x * (cut t f x * cut t f x)) volume
 · by_cases n : t=0
   --> n : t = 0
   · rw [show cut t f=f by ext x; simp [cut,n,z]]; /-> ⊢ AEStronglyMeasurable (fun x => K f f x + states.potential x * (f x * f x)) volume -/ exact h.e.1.1
   --> n : ¬t = 0
   · exact (prc (cuts t h.a) (cuts t h.a) (cutc n f)).e.1.1
 --> ⊢ ∀ᶠ (n : ℝ) in 𝓝 0, ∀ᵐ (a : X), ‖K (cut n f) (cut n f) a + states.potential a * (cut n f a * cut n f a)‖ ≤ 2 * K f f a + (∑ i, ∑ k, C i k ^ 2) * (f a * f a) + ‖states.potential a * (f a * f a)‖
 filter_upwards [Ioo_mem_nhds (show (-1:ℝ)<0 by simp) one_pos] with t ht
 --> t : ℝ;  ht : t ∈ Set.Ioo (-1) 1
 --> ⊢ ∀ᵐ (a : X), ‖K (cut t f) (cut t f) a + states.potential a * (cut t f a * cut t f a)‖ ≤ …
 refine .of_forall fun x => (norm_add_le _ _).trans (add_le_add ?_ ?_)
 --> x : X  ⊢ ‖K (cut t f) (cut t f) x‖ ≤ 2 * K f f x + (∑ i, ∑ k, C i k ^ 2) * (f x * f x)
 · rw [K,norm_of_nonneg (by simp only [←sq]; /-> ⊢ 0 ≤ ∑ x_1, ∑ x_2, DD (cut t f) x_1 x_2 x ^ 2 / 2 -/ positivity)]
   --> ⊢ ∑ i, ∑ k, DD (cut t f) i k x * DD (cut t f) i k x / 2 ≤ 2 * K f f x + (∑ i, ∑ k, C i k ^ 2) * (f x * f x)
   simp only [K,mul_sum,sum_mul,←sum_add_distrib,d]
   --> ⊢ ∑ x_1, ∑ x_2, (chi (t • x) * DD f x_1 x_2 x + t * DD chi x_1 x_2 (t • x) * f x) * (chi (t • x) * DD f x_1 x_2 x + t * DD chi x_1 x_2 (t • x) * f x) / 2 ≤ ∑ x_1, ∑ x_2, (2 * (DD f x_1 x_2 x * DD f x_1 x_2 x / 2) + C x_1 x_2 ^ 2 * (f x * f x))
   refine sum_le_sum fun i _ => sum_le_sum fun k _ => ?_
   --> i : Fin 6;  x✝¹ : i ∈ univ;  k : Fin 3;  x✝ : k ∈ univ
   --> ⊢ (chi (t • x) * DD f i k x + t * DD chi i k (t • x) * f x) * (chi (t • x) * DD f i k x + t * DD chi i k (t • x) * f x) / 2 ≤ 2 * (DD f i k x * DD f i k x / 2) + C i k ^ 2 * (f x * f x)
   have t2 : t^2≤1 := by nlinarith [ht.1,ht.2]
   have c2 : DD chi i k (t•x)^2≤C i k^2 := sq_le_sq.2 ((hC i k _).trans (le_abs_self _))
   have : t^2*DD chi i k (t•x)^2*f x^2≤1*C i k^2*f x^2 := by gcongr ?_*?_*_
   nlinarith only [this,mul_le_mul_of_nonneg_right (b (t•x)) (sq_nonneg (DD f i k x)),sq_nonneg (chi (t•x)*DD f i k x-t*DD chi i k (t•x)*f x)]
 --> x : X  ⊢ ‖states.potential x * (cut t f x * cut t f x)‖ ≤ ‖states.potential x * (f x * f x)‖
 · refine le_trans (le_of_eq ?_) (bb (t•x) _); congr 1; unfold cut; /-> ⊢ states.potential x * (chi (t • x) * f x * (chi (t • x) * f x)) = chi (t • x) ^ 2 * (states.potential x * (f x * f x)) -/ ring
lemma quad {f g a b c d e k} (A : Pr f f a d) (B : Pr f g b e) (C : Pr g g c k) (x y : ℝ) : Pr (x•f+y•g) (x•f+y•g) (x*(x*a+y*b)+y*(x*b+y*c)) (x*(x*d+y*e)+y*(x*e+y*k)) :=
 (((A.mul x).add (B.sy.mul y)).sy.mul x).add (((B.mul x).add (C.mul y)).sy.mul y)
lemma gram {a b c : ℝ} (h : 0<a) (k : 0<a*c-b^2) : ∃ p q r : ℝ,∀ x y,(x*p+y*q)*((x*p+y*q)*a+y*r*b)+y*r*((x*p+y*q)*b+y*r*c)=x^2+y^2 := by
 obtain ⟨u,hu,rfl⟩ : ∃ u>0,u^2=a := ⟨_,sqrt_pos.2 h,sq_sqrt h.le⟩
 --> ⊢ ∃ p q r, ∀ (x y : ℝ), (x * p + y * q) * ((x * p + y * q) * u ^ 2 + y * r * b) + … = x ^ 2 + y ^ 2
 obtain ⟨v,hv,e⟩ : ∃ v>0,v^2=u^2*c-b^2 := ⟨_,sqrt_pos.2 k,sq_sqrt k.le⟩
 refine ⟨1/u,-b/u/v,u/v,fun x y => ?_⟩
 --> x y : ℝ
 --> ⊢ (x * (1 / u) + y * (-b / u / v)) * ((x * (1 / u) + y * (-b / u / v)) * u ^ 2 + y * (u / v) * b) + y * (u / v) * ((x * (1 / u) + y * (-b / u / v)) * b + y * (u / v) * c) = x ^ 2 + y ^ 2
 rw [show c=(v^2+b^2)/u^2 by field_simp; linarith]; field_simp; /-> ⊢ (x * v + -(y * b)) * (x * v + -(y * b) + y * b) + y * (b * (x * v + -(y * b)) + y * (v ^ 2 + b ^ 2)) = v ^ 2 * (x ^ 2 + y ^ 2) -/ ring
lemma pdq {a b c : ℝ} (h : 0<a) (k : 0<a*c-b^2) (x y : ℝ) : 0≤a*x^2+2*b*x*y+c*y^2 := by
 apply nonneg_of_mul_nonneg_right _ h
 nlinarith [sq_nonneg (a*x+b*y),mul_nonneg k.le (sq_nonneg y)]
lemma upper (F : Facts) : ∃ ψ : Fin 2 → X → ℝ,∀ c : Fin 2 → ℝ,∑ a,c a^2=1 → states.IsState (∑ a,c a•ψ a) ∧ states.energy (∑ a,c a•ψ a)≤ -27.6846 := by
 let S := fun a b t => ∫ x,cut t (W a) x*cut t (W b) x
 let E := fun a b t => En (cut t (W a)) (cut t (W b))
 have P {t} (h : t≠0) (a b) : Pr _ _ (S a b t) (E a b t) := prc (cuts t (WW F a b).a) (cuts t (WW F a b).b) (cutc h _)
 --> P : ∀ {t : ℝ}, t ≠ 0 → ∀ (a b : ℕ), Pr (cut t (W a)) (cut t (W b)) (S a b t) (E a b t)
 have cl (t x y : ℝ) (f g) : x•cut t f+y•cut t g=cut t (x•f+y•g) := by ext z; simp [cut]; /-> z : X  ⊢ x * (chi (t • z) * f z) + y * (chi (t • z) * g z) = chi (t • z) * (x * f z + y * g z) -/ ring
 have L (a b) : Tendsto (S a b) (𝓝[≠] 0) (𝓝 (mS a b)) ∧ Tendsto (E a b) (𝓝[≠] 0) (𝓝 (mH a b)) := by
  have l (y) := limc (quad (WW F a a) (WW F a b) (WW F b b) 1 y)
  --> l : ∀ (y : ℝ), Tendsto (fun t => ∫ (x : X), cut t (1 • W a + y • W b) x * cut t (1 • W a + y • W b) x) (𝓝 0) (𝓝 (1 * (1 * mS a a + y * mS a b) + y * (1 * mS a b + y * mS b b))) ∧ Tendsto (fun t => En (cut t (1 • W a + y • W b)) (cut t (1 • W a + y • W b))) (𝓝 0) (𝓝 (1 * (1 * mH a a + y * mH a b) + y * (1 * mH a b + y * mH b b)))
  have p {t} (h : t≠0) (y) := quad (P h a a) (P h a b) (P h b b) 1 y
  --> p : ∀ {t : ℝ}, t ≠ 0 → ∀ (y : ℝ), Pr (1 • cut t (W a) + y • cut t (W b)) (1 • cut t (W a) + y • cut t (W b)) (1 * (1 * S a a t + y * S a b t) + y * (1 * S a b t + y * S b b t)) (1 * (1 * E a a t + y * E a b t) + y * (1 * E a b t + y * E b b t))
  simp only [cl] at p
  --> p : ∀ {t : ℝ}, t ≠ 0 → ∀ (y : ℝ), Pr (cut t (1 • W a + y • W b)) (cut t (1 • W a + y • W b)) … …
  have T {f g : ℝ → ℝ} {a b : ℝ} (h : Tendsto f (𝓝 0) (𝓝 a)) (e : a=b) (k : ∀ t≠0,f t=g t) : Tendsto g (𝓝[≠] 0) (𝓝 b) := e ▸ (h.mono_left nhdsWithin_le_nhds).congr' (eventually_nhdsWithin_of_forall k)
  exact ⟨T (((l 1).1.sub (l (-1)).1).div_const 4) (by ring) fun t h => by rw [(p h 1).s.2,(p h (-1)).s.2]; ring,T (((l 1).2.sub (l (-1)).2).div_const 4) (by ring) fun t h => by rw [En,En,(p h 1).e.2,(p h (-1)).e.2]; /-> t : ℝ;  h : t ≠ 0  ⊢ (1 * (1 * E a a t + 1 * E a b t) + 1 * (1 * E a b t + 1 * E b b t) - (1 * (1 * E a a t + -1 * E a b t) + -1 * (1 * E a b t + -1 * E b b t))) / 4 = E a b t -/ ring⟩
 have D (a b) := ((L a b).1.const_mul (-27.6846)).sub (L a b).2
 --> D : ∀ (a b : ℕ), Tendsto (fun x => -27.6846 * S a b x - E a b x) (𝓝[≠] 0) (𝓝 (-27.6846 * mS a b - mH a b))
 obtain ⟨a,b,c,d⟩ := F.2.1
 --> a : 0 < mS 0 0;  b : 0 < mS 0 0 * mS 1 1 - mS 0 1 ^ 2;  c : 0 < mD 0 0
 --> d : 0 < mD 0 0 * mD 1 1 - mD 0 1 ^ 2
 obtain ⟨t,a,b,u,v,n⟩ := (((L 0 0).1.eventually_const_lt a).and (((((L 0 0).1.mul (L 1 1).1).sub ((L 0 1).1.pow 2)).eventually_const_lt b).and (((D 0 0).eventually_const_lt c).and (((((D 0 0).mul (D 1 1)).sub ((D 0 1).pow 2)).eventually_const_lt d).and eventually_mem_nhdsWithin)))).exists
 --> t : ℝ;  a : 0 < S 0 0 t;  b : 0 < S 0 0 t * S 1 1 t - S 0 1 t ^ 2
 --> u : 0 < -27.6846 * S 0 0 t - E 0 0 t
 --> v : 0 < (-27.6846 * S 0 0 t - E 0 0 t) * (-27.6846 * S 1 1 t - E 1 1 t) - (-27.6846 * S 0 1 t - E 0 1 t) ^ 2
 --> n : t ∈ {0}ᶜ
 obtain ⟨p,q,r,H⟩ := gram a b
 --> p q r : ℝ
 --> H : ∀ (x y : ℝ), (x * p + y * q) * ((x * p + y * q) * S 0 0 t + y * r * S 0 1 t) + y * r * ((x * p + y * q) * S 0 1 t + y * r * S 1 1 t) = x ^ 2 + y ^ 2
 refine ⟨![p•cut t (W 0),q•cut t (W 0)+r•cut t (W 1)],fun c h => ?_⟩
 --> c : Fin 2 → ℝ;  h : ∑ a, c a ^ 2 = 1
 --> ⊢ states.IsState (∑ a, c a • ![p • cut t (W 0), q • cut t (W 0) + r • cut t (W 1)] a) ∧ states.energy (∑ a, c a • ![p • cut t (W 0), q • cut t (W 0) + r • cut t (W 1)] a) ≤ -27.6846
 rw [Fin.sum_univ_two] at h
 --> h : c 0 ^ 2 + c 1 ^ 2 = 1
 have N := (H (c 0) (c 1)).trans h
 --> N : (c 0 * p + c 1 * q) * ((c 0 * p + c 1 * q) * S 0 0 t + c 1 * r * S 0 1 t) + c 1 * r * ((c 0 * p + c 1 * q) * S 0 1 t + c 1 * r * S 1 1 t) = 1
 rw [show ∑ a,c a•![p•cut t (W 0),q•cut t (W 0)+r•cut t (W 1)] a=(c 0*p+c 1*q)•cut t (W 0)+(c 1*r)•cut t (W 1) by ext x; simp; /-> x : X  ⊢ c 0 * (p * cut t (W 0) x) + c 1 * (q * cut t (W 0) x + r * cut t (W 1) x) = (c 0 * p + c 1 * q) * cut t (W 0) x + c 1 * r * cut t (W 1) x -/ ring]
 --> ⊢ states.IsState ((c 0 * p + c 1 * q) • cut t (W 0) + (c 1 * r) • cut t (W 1)) ∧ states.energy ((c 0 * p + c 1 * q) • cut t (W 0) + (c 1 * r) • cut t (W 1)) ≤ -27.6846
 generalize c 0*p+c 1*q=x at *
 --> x : ℝ;  N : x * (x * S 0 0 t + c 1 * r * S 0 1 t) + c 1 * r * (x * S 0 1 t + c 1 * r * S 1 1 t) = 1
 --> ⊢ states.IsState (x • cut t (W 0) + (c 1 * r) • cut t (W 1)) ∧ states.energy (x • cut t (W 0) + (c 1 * r) • cut t (W 1)) ≤ -27.6846
 generalize c 1*r=y at *
 --> y : ℝ;  N : x * (x * S 0 0 t + y * S 0 1 t) + y * (x * S 0 1 t + y * S 1 1 t) = 1
 --> ⊢ states.IsState (x • cut t (W 0) + y • cut t (W 1)) ∧ states.energy (x • cut t (W 0) + y • cut t (W 1)) ≤ -27.6846
 have R := quad (P n 0 0) (P n 0 1) (P n 1 1) x y
 --> R : Pr (x • cut t (W 0) + y • cut t (W 1)) (x • cut t (W 0) + y • cut t (W 1)) (x * (x * S 0 0 t + y * S 0 1 t) + y * (x * S 0 1 t + y * S 1 1 t)) (x * (x * E 0 0 t + y * E 0 1 t) + y * (x * E 0 1 t + y * E 1 1 t))
 rw [cl] at R ⊢
 --> R : Pr (cut t (x • W 0 + y • W 1)) (cut t (x • W 0 + y • W 1)) … …
 --> ⊢ states.IsState (cut t (x • W 0 + y • W 1)) ∧ states.energy (cut t (x • W 0 + y • W 1)) ≤ -27.6846
 refine ⟨⟨R.a,cutc n _,?_,by simpa only [sq] using R.s.2.trans N⟩,?_⟩
 --> ⊢ states.Allowed (cut t (x • W 0 + y • W 1))
 · convert allow F (fun q => smoothTransition (1-t^2*q)) x y using 1
   --> ⊢ cut t (x • W 0 + y • W 1) = fun x_1 => (1 - t ^ 2 * Q x_1).smoothTransition * (x * W 0 x_1 + y * W 1 x_1)
   ext z; /-> z : X  ⊢ cut t (x • W 0 + y • W 1) z = (1 - t ^ 2 * Q z).smoothTransition * (x * W 0 z + y * W 1 z) -/ simp [cut,chi,Q,norm_smul,mul_pow,mul_sum]
 --> ⊢ states.energy (cut t (x • W 0 + y • W 1)) ≤ -27.6846
 · rw [Eeq,En,R.e.2]; /-> ⊢ x * (x * E 0 0 t + y * E 0 1 t) + y * (x * E 0 1 t + y * E 1 1 t) ≤ -27.6846 -/ linarith [pdq u v x y]
lemma par (F : Facts) {k} (h : k∈range 4) : 0<wc k ∧ 0<wq k ∧ 0<wa k ∧ 0<wb k ∧ 0<uc k ∧ 0≤ua k := F.2.2.1 k (mem_range.1 h)
def Cell (s : ℝ) (i : ℕ) := i<ng+1 ∧ gr i≤ s ∧ (i<ng → s≤gr (i+1))
lemma cell (F : Facts) {s} (h : 0<s) : ∃ i,Cell s i := by
 by_contra! H
 --> H : ∀ (i : ℕ), ¬Cell s i  ⊢ False
 have this (i : ℕ) : i<ng+1 → gr i≤ s := by
  induction i with
  --> ⊢ 0 < ng + 1 → gr 0 ≤ s
  | zero => simp [F.2.2.2.1.1,h.le]
  --> I : i < ng + 1 → gr i ≤ s  ⊢ i + 1 < ng + 1 → gr (i + 1) ≤ s
  | succ i I => intro k; by_contra! l; /-> k : i + 1 < ng + 1;  l : s < gr (i + 1)  ⊢ False -/ exact H i ⟨by omega,I (by omega),fun _ => l.le⟩
 exact H ng ⟨by omega,this _ (by omega),by simp⟩
lemma ovm {a b d e} (h : 0<a) (k : 0<b) (l : d≤e) : ov a b e≤ov a b d := by
 simp only [ov,neg_mul]; /-> ⊢ √(π / (a + b)) ^ 3 * rexp (-(a * b / (a + b) * e)) ≤ √(π / (a + b)) ^ 3 * rexp (-(a * b / (a + b) * d)) -/ gcongr
lemma um (F : Facts) (n) {s t} (h : s≤t) : uu n t≤uu n s := sum_le_sum fun k m => by
 --> ⊢ uc k * ua k ^ n * rexp (-ua k * t) ≤ uc k * ua k ^ n * rexp (-ua k * s)
 obtain ⟨_,_,_,_,_,_⟩ := par F m
 --> left✝⁴ : 0 < wc k;  left✝³ : 0 < wq k;  left✝² : 0 < wa k;  left✝¹ : 0 < wb k;  left✝ : 0 < uc k
 --> right✝ : 0 ≤ ua k
 simp only [neg_mul]; /-> ⊢ uc k * ua k ^ n * rexp (-(ua k * t)) ≤ uc k * ua k ^ n * rexp (-(ua k * s)) -/ gcongr
lemma up (F : Facts) (s) : 0<uu 0 s := sum_pos (fun k m => by have := (par F m).2.2.2.2.1; rw [pow_zero]; positivity) (by simp)
lemma ulo (F : Facts) (n) {s i} (h : Cell s i) : ul n i≤uu n s := by
 unfold ul; split_ifs with k
 --> k : i < ng  ⊢ uu n (gr (i + 1)) ≤ uu n s
 · exact um F n (h.2.2 k)
 --> k : ¬i < ng  ⊢ uc 0 * ua 0 ^ n ≤ uu n s
 refine le_trans ?_ (single_le_sum (a:=0) (fun k m => by obtain ⟨_,_,_,_,_,_⟩ := par F m; positivity) (by simp))
 --> ⊢ uc 0 * ua 0 ^ n ≤ uc 0 * ua 0 ^ n * rexp (-ua 0 * s)
 simp [F.2.2.2.1.2.1]
lemma mlo (F : Facts) {s i d} (h : Cell s i) (p : 0<s) (l : d≤ s^2) : 0≤ ml i ∧ ml i≤ mm d := by
 have z (d) : 0≤ mm d := sum_nonneg fun k m => by obtain ⟨_,_,_⟩ := par F m; unfold ov; /-> l : d✝ ≤ s ^ 2;  k : ℕ;  m : k ∈ range 4;  left✝¹ : 0 < wc k;  left✝ : 0 < wq k;  right✝ : 0 < wa k ∧ 0 < wb k ∧ 0 < uc k ∧ 0 ≤ ua k  ⊢ 0 ≤ wc k * wq k * (√(π / (wa k + wb k)) ^ 3 * rexp (-(wa k * wb k / (wa k + wb k)) * d)) -/ positivity
 unfold ml; split_ifs with k
 --> k : i < ng  ⊢ 0 ≤ mm (gr (i + 1) ^ 2) ∧ mm (gr (i + 1) ^ 2) ≤ mm d
 · refine ⟨z _,sum_le_sum fun j m => ?_⟩
   --> j : ℕ;  m : j ∈ range 4
   --> ⊢ wc j * wq j * ov (wa j) (wb j) (gr (i + 1) ^ 2) ≤ wc j * wq j * ov (wa j) (wb j) d
   obtain ⟨_,_,a,b,_⟩ := par F m
   --> left✝¹ : 0 < wc j;  left✝ : 0 < wq j;  a : 0 < wa j;  b : 0 < wb j;  right✝ : 0 < uc j ∧ 0 ≤ ua j
   exact mul_le_mul_of_nonneg_left (ovm a b (by nlinarith [h.2.2 k])) (by positivity)
 --> k : ¬i < ng  ⊢ 0 ≤ 0 ∧ 0 ≤ mm d
 · exact ⟨le_rfl,z _⟩
lemma dlo (F : Facts) {s t i j} (h : Cell s i) (k : Cell t j) (p : 0<s) (st : 2.8≤ s+t) : dv (qq i j) i≤(uu 1 s-4*(uu 0 s+uu 0 t))/s := by
 trans qq i j/s
 --> ⊢ dv (qq i j) i ≤ qq i j / s
 · unfold dv; split_ifs with a b
   --> a : qq i j < 0  ⊢ qq i j / gr i ≤ qq i j / s
   · rcases (F.2.2.2.2.2.1 i h.1).1 with rfl|g
     --> h : Cell s 0;  a : qq 0 j < 0  ⊢ qq 0 j / gr 0 ≤ qq 0 j / s
     · rcases (F.2.2.2.2.2.1 j k.1).2 with ⟨u,v⟩|u
       --> u : j < ng;  v : gr 1 + gr (j + 1) < 2.8
       · linarith [k.2.2 u,show s≤gr 1 from h.2.2 (by omega)]
       --> u : 0 ≤ qq 0 j
       · linarith
     --> g : 0 < gr i
     · rw [div_le_div_iff₀ g p]; /-> ⊢ qq i j * s ≤ qq i j * gr i -/ nlinarith [h.2.1]
   --> a : ¬qq i j < 0;  b : i < ng  ⊢ qq i j / gr (i + 1) ≤ qq i j / s
   · exact div_le_div_of_nonneg_left (not_lt.1 a) p (h.2.2 b)
   --> a : ¬qq i j < 0;  b : ¬i < ng  ⊢ 0 ≤ qq i j / s
   · exact div_nonneg (not_lt.1 a) p.le
 --> ⊢ qq i j / s ≤ (uu 1 s - 4 * (uu 0 s + uu 0 t)) / s
 · gcongr; unfold qq uh; /-> ⊢ ul 1 i - 4 * (uu 0 (gr i) + uu 0 (gr j)) ≤ uu 1 s - 4 * (uu 0 s + uu 0 t) -/ linarith [ulo F 1 h,um F 0 h.2.1,um F 0 k.2.1]
def pp (s : ℝ) := uu 1 s/s-uu 2 s/2
lemma grid (F : Facts) {s t d e : ℝ} (p : 0<s) (q : 0<t) (hd : d≤ s^2) (he : e≤t^2) (a : 2.8≤ s+t) (b : s≤t+2.8) (c : t≤ s+2.8) : (4/s+4/t-mm d-mm e-ee)*(uu 0 s+uu 0 t)≤pp s+pp t := by
 obtain ⟨i,h⟩ := cell F p
 --> i : ℕ;  h : Cell s i
 obtain ⟨j,k⟩ := cell F q
 --> j : ℕ;  k : Cell t j
 wlog l : j≤ i generalizing s t d e i j
 --> this : ∀ {s t d e : ℝ}, 0 < s → 0 < t → d ≤ s ^ 2 → e ≤ t ^ 2 → 2.8 ≤ s + t → s ≤ t + 2.8 → t ≤ s + 2.8 → ∀ (i : ℕ), Cell s i → ∀ (j : ℕ), Cell t j → j ≤ i → (4 / s + 4 / t - mm d - mm e - ee) * (uu 0 s + uu 0 t) ≤ pp s + pp t
 --> l : ¬j ≤ i
 · linarith [this q p he hd (by linarith) c b j k i h (by omega)]
 --> l : j ≤ i
 rcases F.2.2.2.2.2.2.1 i h.1 j (by omega) with ⟨u,v⟩|⟨u,v⟩|H
 --> u : i < ng;  v : gr (i + 1) + gr (j + 1) < 2.8
 · linarith [h.2.2 u,k.2.2 (by omega)]
 --> u : j < ng;  v : gr (j + 1) + 2.8 < gr i
 · linarith [h.2.1,k.2.2 u]
 --> H : (uh 2 i + uh 2 j) / 2 ≤ dv (qq i j) i + dv (qq j i) j + (ml i + ml j + ee) * (ul 0 i + ul 0 j)
 obtain ⟨_,_⟩ := mlo F h p hd
 --> left✝ : 0 ≤ ml i;  right✝ : ml i ≤ mm d
 obtain ⟨_,_⟩ := mlo F k q he
 --> left✝ : 0 ≤ ml j;  right✝ : ml j ≤ mm e
 have := F.2.2.2.1.2.2
 --> this : 0 < ee
 have : (ml i+ml j+ee)*(ul 0 i+ul 0 j)≤(mm d+mm e+ee)*(uu 0 s+uu 0 t) := mul_le_mul_of_nonneg (by linarith) (add_le_add (ulo F 0 h) (ulo F 0 k)) (by linarith) (add_pos (up F s) (up F t)).le
 unfold uh at H; unfold pp
 --> H : (uu 2 (gr i) + uu 2 (gr j)) / 2 ≤ dv (qq i j) i + dv (qq j i) j + (ml i + ml j + ee) * (ul 0 i + ul 0 j)
 --> ⊢ (4 / s + 4 / t - mm d - mm e - ee) * (uu 0 s + uu 0 t) ≤ uu 1 s / s - uu 2 s / 2 + (uu 1 t / t - uu 2 t / 2)
 linear_combination H+this+dlo F h k p a+dlo F k h q (a.trans_eq (add_comm _ _))+(um F 2 h.2.1)/2+(um F 2 k.2.1)/2
lemma wlo (F : Facts) {s : ℝ} (p : 0<s) : ww (s^2)≤1/s := by
 obtain ⟨i,h,l,u⟩ := cell F p
 --> i : ℕ;  h : i < ng + 1;  l : gr i ≤ s;  u : i < ng → s ≤ gr (i + 1)
 by_cases n : i<ng
 --> n : i < ng
 · have g : 0≤gr i := by rcases (F.2.2.2.2.2.1 i h).1 with rfl|g; /-> h : 0 < ng + 1;  l : gr 0 ≤ s;  u : 0 < ng → s ≤ gr (0 + 1);  n : 0 < ng  ⊢ 0 ≤ gr 0 -/ exacts [F.2.2.2.1.1.ge,g.le]
   trans ww (gr i^2)
   --> ⊢ ww (s ^ 2) ≤ ww (gr i ^ 2)
   · exact sum_le_sum fun k m => mul_le_mul_of_nonneg_left (ovm (par F m).2.2.1 (par F m).2.2.1 (by gcongr)) (par F m).1.le
   --> ⊢ ww (gr i ^ 2) ≤ 1 / s
   exact ((le_div_iff₀' (p.trans_le (u n))).2 (F.2.2.2.2.1.1 i n)).trans (one_div_le_one_div_of_le p (u n))
 --> n : ¬i < ng
 obtain rfl : i=ng := by omega
 rw [show 1/s=s/s^2 by field_simp,le_div_iff₀ (by positivity),ww,sum_mul]
 --> ⊢ ∑ i ∈ range 4, wc i * ov (wa i) (wa i) (s ^ 2) * s ^ 2 ≤ s
 refine le_trans (sum_le_sum fun k m => ?_) (F.2.2.2.2.1.2.trans l)
 --> k : ℕ;  m : k ∈ range 4
 --> ⊢ wc k * ov (wa k) (wa k) (s ^ 2) * s ^ 2 ≤ wc k * ov (wa k) (wa k) 0 / red (wa k) (wa k)
 obtain ⟨_,_,_,_⟩ := par F m
 --> left✝² : 0 < wc k;  left✝¹ : 0 < wq k;  left✝ : 0 < wa k;  right✝ : 0 < wb k ∧ 0 < uc k ∧ 0 ≤ ua k
 unfold ov red
 --> ⊢ wc k * (√(π / (wa k + wa k)) ^ 3 * rexp (-(wa k * wa k / (wa k + wa k)) * s ^ 2)) * s ^ 2 ≤ wc k * (√(π / (wa k + wa k)) ^ 3 * rexp (-(wa k * wa k / (wa k + wa k)) * 0)) / (wa k * wa k / (wa k + wa k))
 have r : 0<wa k*wa k/(wa k+wa k) := by positivity
 generalize wa k*wa k/(wa k+wa k)=b at *
 --> b : ℝ;  r : 0 < b
 --> ⊢ wc k * (√(π / (wa k + wa k)) ^ 3 * rexp (-b * s ^ 2)) * s ^ 2 ≤ wc k * (√(π / (wa k + wa k)) ^ 3 * rexp (-b * 0)) / b
 have : exp (-b*s^2)*s^2≤b⁻¹ := by rw [neg_mul,exp_neg]; have := add_one_le_exp (b*s^2); field_simp; /-> this : b * s ^ 2 + 1 ≤ rexp (b * s ^ 2)  ⊢ b * s ^ 2 ≤ rexp (b * s ^ 2) -/ linarith
 simp only [mul_zero,exp_zero,mul_one,div_eq_mul_inv _ b,mul_assoc]; /-> ⊢ wc k * (√(π / (wa k + wa k)) ^ 3 * (rexp (-b * s ^ 2) * s ^ 2)) ≤ wc k * (√(π / (wa k + wa k)) ^ 3 * b⁻¹) -/ gcongr
def M (y : Space) := mm (‖y-Z (-1.4)‖^2)+mm (‖y-Z 1.4‖^2)
lemma ons (F : Facts) (x : X) (h : ∀ i j,i≠j → x i≠x j) : ∑ i,(M (x i)+ee)-40.4366≤ve x+40/7 := by
 have A : ∑ k∈range 4,(2*∑ i,(wc k*wq k*ov (wa k) (wb k) (‖x i-Z (-1.4)‖^2)+wc k*wq k*ov (wa k) (wb k) (‖x i-Z 1.4‖^2)))≤∑ k∈range 4,((∑ i,∑ j,wc k*ov (wa k) (wa k) (‖x i-x j‖^2))+2*(wc k*wq k^2*(ov (wb k) (wb k) 0+ov (wb k) (wb k) (2.8^2)))) := by
  refine sum_le_sum fun k m => ?_
  --> k : ℕ;  m : k ∈ range 4
  --> ⊢ 2 * ∑ i, (wc k * wq k * ov (wa k) (wb k) (‖x i - Z (-1.4)‖ ^ 2) + wc k * wq k * ov (wa k) (wb k) (‖x i - Z 1.4‖ ^ 2)) ≤ ∑ i, ∑ j, wc k * ov (wa k) (wa k) (‖x i - x j‖ ^ 2) + 2 * (wc k * wq k ^ 2 * (ov (wb k) (wb k) 0 + ov (wb k) (wb k) (2.8 ^ 2)))
  obtain ⟨c,_,a,b,_⟩ := par F m
  --> c : 0 < wc k;  left✝ : 0 < wq k;  a : 0 < wa k;  b : 0 < wb k;  right✝ : 0 < uc k ∧ 0 ≤ ua k
  have u := (hsum univ fun i _ => ((Go a b (x i) (Z (-1.4))).mul (wc k*wq k)).add ((Go a b (x i) (Z 1.4)).mul (wc k*wq k))).mul 2
  --> u : Has (fun x_1 => 2 * ∑ i, (wc k * wq k * (G (wa k) (x i) x_1 * G (wb k) (Z (-1.4)) x_1) + wc k * wq k * (G (wa k) (x i) x_1 * G (wb k) (Z 1.4) x_1))) (2 * ∑ i, (wc k * wq k * ov (wa k) (wb k) (‖x i - Z (-1.4)‖ ^ 2) + wc k * wq k * ov (wa k) (wb k) (‖x i - Z 1.4‖ ^ 2)))
  have v := (hsum univ fun i _ => hsum univ fun j _ => (Go a a (x i) (x j)).mul (wc k)).add ((((Go b b (Z 1.4) (Z 1.4)).add (Go b b (Z (-1.4)) (Z (-1.4)))).add ((Go b b (Z 1.4) (Z (-1.4))).mul 2)).mul (wc k*wq k^2))
  refine (u.le v (.of_forall fun y => ?_)).trans ?_
  --> y : Space
  --> ⊢ 2 * ∑ i, (wc k * wq k * (G (wa k) (x i) y * G (wb k) (Z (-1.4)) y) + wc k * wq k * (G (wa k) (x i) y * G (wb k) (Z 1.4) y)) ≤ ∑ i, ∑ i_1, wc k * (G (wa k) (x i) y * G (wa k) (x i_1) y) + wc k * wq k ^ 2 * (G (wb k) (Z 1.4) y * G (wb k) (Z 1.4) y + G (wb k) (Z (-1.4)) y * G (wb k) (Z (-1.4)) y + 2 * (G (wb k) (Z 1.4) y * G (wb k) (Z (-1.4)) y))
  · have := mul_nonneg c.le (sq_nonneg (∑ i,G (wa k) (x i) y-wq k*(G (wb k) (Z 1.4) y+G (wb k) (Z (-1.4)) y)))
    --> this : 0 ≤ wc k * (∑ i, G (wa k) (x i) y - wq k * (G (wb k) (Z 1.4) y + G (wb k) (Z (-1.4)) y)) ^ 2
    simp only [Fin.sum_univ_six] at this ⊢; /-> this : 0 ≤ wc k * (G (wa k) (x 0) y + G (wa k) (x 1) y + G (wa k) (x 2) y + G (wa k) (x 3) y + G (wa k) (x 4) y + G (wa k) (x 5) y - …) ^ 2  ⊢ (long) -/ linarith
  --> ⊢ ∑ i, ∑ i_1, wc k * ov (wa k) (wa k) (‖x i - x i_1‖ ^ 2) + wc k * wq k ^ 2 * (ov (wb k) (wb k) (‖Z 1.4 - Z 1.4‖ ^ 2) + ov (wb k) (wb k) (‖Z (-1.4) - Z (-1.4)‖ ^ 2) + 2 * ov (wb k) (wb k) (‖Z 1.4 - Z (-1.4)‖ ^ 2)) ≤ …
  · simp only [Zd]; norm_num; /-> ⊢ wc k * wq k ^ 2 * (ov (wb k) (wb k) 0 + ov (wb k) (wb k) 0 + 2 * ov (wb k) (wb k) (196 / 25)) ≤ 2 * (wc k * wq k ^ 2 * (ov (wb k) (wb k) 0 + ov (wb k) (wb k) (196 / 25))) -/ linarith
 have B : 2*∑ i,M (x i)≤∑ i,∑ j,ww (‖x i-x j‖^2)+2*∑ k∈range 4,wc k*wq k^2*(ov (wb k) (wb k) 0+ov (wb k) (wb k) (2.8^2)) := by
  simpa only [M,mm,ww,mul_sum,sum_add_distrib,mul_add,Fin.sum_univ_six] using A
 have C (i j : Fin 6) : ww (‖x i-x j‖^2)≤(if j < i then 1/‖x i-x j‖ else 0)+(if i<j then 1/‖x j-x i‖ else 0)+(if i=j then ww 0 else 0) := by
  have w (n : i≠j) := wlo F (norm_pos_iff.2 (sub_ne_zero.2 (h i j n)))
  --> w : i ≠ j → ww (‖x i - x j‖ ^ 2) ≤ 1 / ‖x i - x j‖
  rcases lt_trichotomy i j with l|l|l
  --> l : i < j
  · simpa [l,l.ne,l.not_gt,norm_sub_rev] using w l.ne
  --> l : i = j
  · simp [l]
  --> l : j < i
  · simpa [l,l.ne',l.not_gt] using w l.ne'
 have D := sum_le_sum (s:=univ) fun i _ => sum_le_sum (s:=univ) fun j _ => C i j
 --> D : ∑ i, ∑ i_1, ww (‖x i - x i_1‖ ^ 2) ≤ ∑ i, ∑ i_1, (((if i_1 < i then 1 / ‖x i - x i_1‖ else 0) + if i < i_1 then 1 / ‖x i_1 - x i‖ else 0) + if i = i_1 then ww 0 else 0)
 have e : ve x=∑ i,∑ j,if i<j then 1/‖x j-x i‖ else 0 := sum_comm
 simp only [sum_add_distrib] at D; rw [←e,←ve] at D; simp at D
 --> D : ∑ i, ∑ i_1, ww (‖x i - x i_1‖ ^ 2) ≤ ve x + ve x + 6 * ww 0
 rw [sum_add_distrib,show ∑ _ : Fin 6,ee=6*ee by simp]
 --> ⊢ ∑ x_1, M (x x_1) + 6 * ee - 40.4366 ≤ ve x + 40 / 7
 linarith [F.2.2.2.2.2.2.2.1]
def LD (f g : Space → ℝ) (k : Fin 3) := Continuous f ∧ Continuous g ∧ ∀ x,HasDerivAt (fun t : ℝ => f (x+t•ev k)) (g x) 0
lemma LD.add {f g u v k} (a : LD f g k) (b : LD u v k) : LD (f+u) (g+v) k := ⟨a.1.add b.1,a.2.1.add b.2.1,fun x => (a.2.2 x).add (b.2.2 x)⟩
def Su (f p : Space → ℝ) := ∃ g h : Fin 3 → Space → ℝ,(∀ k,LD f (g k) k ∧ LD (g k) (h k) k) ∧ ∀ y,2*p y+∑ k,h k y≤0
lemma Su.add {f p g q} : Su f p → Su g q → Su (f+g) (p+q) := by
 rintro ⟨a,b,c,d⟩ ⟨u,v,w,z⟩
 --> a b : Fin 3 → Space → ℝ;  c : ∀ (k : Fin 3), LD f (a k) k ∧ LD (a k) (b k) k
 --> d : ∀ (y : Space), 2 * p y + ∑ k, b k y ≤ 0;  u v : Fin 3 → Space → ℝ
 --> w : ∀ (k : Fin 3), LD g (u k) k ∧ LD (u k) (v k) k;  z : ∀ (y : Space), 2 * q y + ∑ k, v k y ≤ 0
 exact ⟨a+u,b+v,fun k => ⟨(c k).1.add (w k).1,(c k).2.add (w k).2⟩,fun y => by simp only [Pi.add_apply,sum_add_distrib]; /-> y : Space  ⊢ 2 * (p y + q y) + (∑ x, b x y + ∑ x, v x y) ≤ 0 -/ linarith [d y,z y]⟩
def sr (e : ℝ) (A y : Space) := √(‖y-A‖^2+e)
lemma srp {e} (h : 0<e) (A y) : 0<sr e A y := by unfold sr; positivity
lemma sr2 {e} (h : 0<e) (A y) : sr e A y^2=‖y-A‖^2+e := sq_sqrt (by positivity)
lemma srl {e} (h : 0<e) (A y) : ‖y-A‖≤ sr e A y := le_sqrt_of_sq_le (by linarith)
lemma su1 {e c a : ℝ} (h : 0<e) (hc : 0<c) (ha : 0≤a) (A) : Su (fun y => c*exp (-a*sr e A y)) (fun y => c*exp (-a*sr e A y)*(a/sr e A y-a^2/2)) := by
 have n (y) := (srp h A y).ne'
 --> n : ∀ (y : Space), sr e A y ≠ 0
 have cs : Continuous (sr e A) := by unfold sr; /-> ⊢ Continuous fun y => √(‖y - A‖ ^ 2 + e) -/ fun_prop
 have ci : Continuous fun y => (sr e A y)⁻¹ := cs.inv₀ n
 refine ⟨fun k y => -a*(c*exp (-a*sr e A y))*((y k-A k)*(sr e A y)⁻¹),fun k y => c*exp (-a*sr e A y)*((a^2+a*(sr e A y)⁻¹)*((y k-A k)*(sr e A y)⁻¹)^2-a*(sr e A y)⁻¹),fun k => ?_,fun y => ?_⟩
 --> k : Fin 3
 --> ⊢ LD (fun y => c * rexp (-a * sr e A y)) ((fun k y => -a * (c * rexp (-a * sr e A y)) * ((y.ofLp k - A.ofLp k) * (sr e A y)⁻¹)) k) k ∧ LD ((fun k y => -a * (c * rexp (-a * sr e A y)) * ((y.ofLp k - A.ofLp k) * (sr e A y)⁻¹)) k) ((fun k y => c * rexp (-a * sr e A y) * ((a ^ 2 + a * (sr e A y)⁻¹) * ((y.ofLp k - A.ofLp k) * (sr e A y)⁻¹) ^ 2 - a * (sr e A y)⁻¹)) k) k
 · have d (y : Space) : HasDerivAt (fun t : ℝ => sr e A (y+t•ev k)) ((y k-A k)/sr e A y) 0 := by
    refine ((((((hasDerivAt_id' (0:ℝ)).smul_const (ev k)).const_add y).sub_const A).norm_sq.add_const e).sqrt (by positivity)).congr_deriv ?_
    --> ⊢ 2 * inner ℝ (y + 0 • ev k - A) (1 • ev k) / (2 * √(‖y + 0 • ev k - A‖ ^ 2 + e)) = (y.ofLp k - A.ofLp k) / sr e A y
    simp [ev,sr,EuclideanSpace.inner_single_right]; /-> ⊢ 2 * (y.ofLp k - A.ofLp k) / (2 * √(‖y - A‖ ^ 2 + e)) = (y.ofLp k - A.ofLp k) / √(‖y - A‖ ^ 2 + e) -/ ring
   have E (y) := ((d y).const_mul (-a)).exp.const_mul c
   --> E : ∀ (y : Space), HasDerivAt (fun y_1 => c * rexp (-a * sr e A (y + y_1 • ev k))) (c * (rexp (-a * sr e A (y + 0 • ev k)) * (-a * ((y.ofLp k - A.ofLp k) / sr e A y)))) 0
   have l (y : Space) : HasDerivAt (fun t : ℝ => (y+t•ev k) k-A k) 1 0 := by simpa [ev] using (hasDerivAt_id' (0:ℝ)).const_add (y k)
   refine ⟨⟨by fun_prop,by fun_prop,fun y => (E y).congr_deriv ?_⟩,by fun_prop,by fun_prop,fun y => (((E y).const_mul (-a)).mul ((l y).mul ((d y).inv (n _)))).congr_deriv ?_⟩ <;> simp <;> ring
 --> y : Space
 --> ⊢ 2 * (fun y => …) y + ∑ k, (fun k y => c * rexp (-a * sr e A y) * ((a ^ 2 + a * (sr e A y)⁻¹) * ((y.ofLp k - A.ofLp k) * (sr e A y)⁻¹) ^ 2 - a * (sr e A y)⁻¹)) k y ≤ 0
 · have p := srp h A y
   --> p : 0 < sr e A y
   have s := sr2 h A y
   --> s : sr e A y ^ 2 = ‖y - A‖ ^ 2 + e
   simp only [ns,PiLp.sub_apply] at s
   --> s : sr e A y ^ 2 = (y.ofLp 0 - A.ofLp 0) ^ 2 + (y.ofLp 1 - A.ofLp 1) ^ 2 + (y.ofLp 2 - A.ofLp 2) ^ 2 + e
   simp only [Fin.sum_univ_three]
   generalize sr e A y=r at *
   --> r : ℝ;  p : 0 < r
   --> s : r ^ 2 = (y.ofLp 0 - A.ofLp 0) ^ 2 + (y.ofLp 1 - A.ofLp 1) ^ 2 + (y.ofLp 2 - A.ofLp 2) ^ 2 + e
   --> ⊢ 2 * (c * rexp (-a * r) * (a / r - a ^ 2 / 2)) + (c * rexp (-a * r) * ((a ^ 2 + a * r⁻¹) * ((y.ofLp 0 - A.ofLp 0) * r⁻¹) ^ 2 - a * r⁻¹) + c * rexp (-a * r) * ((a ^ 2 + a * r⁻¹) * ((y.ofLp 1 - A.ofLp 1) * r⁻¹) ^ 2 - a * r⁻¹) + c * rexp (-a * r) * ((a ^ 2 + a * r⁻¹) * ((y.ofLp 2 - A.ofLp 2) * r⁻¹) ^ 2 - a * r⁻¹)) ≤ 0
   have : 0≤c*exp (-a*r)*(a^2+a/r)*e/r^2 := by positivity
   refine le_trans (le_of_eq ?_) (neg_nonpos.2 this)
   --> ⊢ … = -(c * rexp (-a * r) * (a ^ 2 + a / r) * e / r ^ 2)
   rw [eq_sub_of_add_eq' s.symm]; field_simp; /-> ⊢ a * (r ^ 2 * (2 - a * r) + ((a * r + 1) * (y.ofLp 0 - A.ofLp 0) ^ 2 - r ^ 2 + ((a * r + 1) * (y.ofLp 1 - A.ofLp 1) ^ 2 - r ^ 2) + ((a * r + 1) * (y.ofLp 2 - A.ofLp 2) ^ 2 - r ^ 2))) = -(a * (a * r + 1) * (r ^ 2 - ((y.ofLp 0 - A.ofLp 0) ^ 2 + (y.ofLp 1 - A.ofLp 1) ^ 2 + (y.ofLp 2 - A.ofLp 2) ^ 2))) -/ ring
lemma su2 (F : Facts) {e} (h : 0<e) (A) : Su (fun y => uu 0 (sr e A y)) (fun y => pp (sr e A y)) := by
 have s (k) (m : k∈range 4) := su1 h (par F m).2.2.2.2.1 (par F m).2.2.2.2.2 A
 --> s : ∀ k ∈ range 4, Su (fun y => uc k * rexp (-ua k * sr e A y)) fun y => uc k * rexp (-ua k * sr e A y) * (ua k / sr e A y - ua k ^ 2 / 2)
 convert (((s 0 (by simp)).add (s 1 (by simp))).add (s 2 (by simp))).add (s 3 (by simp)) using 1 <;> ext y <;> simp only [pp,uu,sum_range_succ,sum_range_zero,Pi.add_apply] <;> ring
lemma barta {u p f} (H : Su u p) (P : ∀ y,0<u y) (a : Sm f) (s : HasCompactSupport f) (i) : ∃ z : X → ℝ,Has z 0 ∧ ∀ x,z x+p (x i)/u (x i)*(f x*f x)≤∑ k,DD f i k x*DD f i k x/2 := by
 obtain ⟨g,h,L,B⟩ := H
 --> g h : Fin 3 → Space → ℝ;  L : ∀ (k : Fin 3), LD u (g k) k ∧ LD (g k) (h k) k
 --> B : ∀ (y : Space), 2 * p y + ∑ k, h k y ≤ 0
 have n (y) := (P y).ne'
 --> n : ∀ (y : Space), u y ≠ 0
 have cf := a.continuous
 --> cf : Continuous f
 have A (k) : ∃ z : X → ℝ,Has z 0 ∧ ∀ x,z x-h k (x i)/u (x i)*(f x*f x)/2≤DD f i k x*DD f i k x/2 := by
  obtain ⟨⟨cu,cg,du⟩,_,ch,dg⟩ := L k
  --> cu : Continuous u;  cg : Continuous (g k)
  --> du : ∀ (x : Space), HasDerivAt (fun t => u (x + t • ev k)) (g k x) 0;  left✝ : Continuous (g k)
  --> ch : Continuous (h k);  dg : ∀ (x : Space), HasDerivAt (fun t => g k (x + t • ev k)) (h k x) 0
  have cd := Dc a i k
  --> cd : Continuous (DD f i k)
  let w := fun x : X => g k (x i)/u (x i)
  let v := fun x : X => h k (x i)/u (x i)-w x^2
  have cw : Continuous w := Continuous.div (by fun_prop) (by fun_prop) fun _ => n _
  have cv : Continuous v := (Continuous.div (by fun_prop) (by fun_prop) fun _ => n _).sub (cw.pow 2)
  have I : Integrable fun x => v x*(f x*f x) := ic s.mul_left (cf.mul cf) cv
  have J : Integrable fun x => w x*(2*DD f i k x*f x) := ic s.mul_left (by fun_prop) cw
  have b : ∫ x,w x*(2*DD f i k x*f x)= -∫ x,v x*(f x*f x) := by
   refine integral_bilinear_hasLineDerivAt_right_eq_neg_left_of_integrable (B:=ContinuousLinearMap.mul ℝ ℝ) (f:=w) (f':=v) (g:=fun x => f x*f x) (g':=fun x => 2*DD f i k x*f x) (v:=Pi.single i (ev k)) I J (ic s.mul_left (cf.mul cf) cw) (fun x _ => ?_) (fun x _ => ?_)
   --> x : X;  x✝ : x ∈ tsupport fun x => f x * f x  ⊢ HasLineDerivAt ℝ w (v x) x (Pi.single i (ev k))
   · simp only [HasLineDerivAt,w,Pi.add_apply,Pi.smul_apply,Pi.single_eq_same]
     --> ⊢ HasDerivAt (fun t => g k (x i + t • ev k) / u (x i + t • ev k)) (v x) 0
     refine ((dg (x i)).div (du (x i)) (n _)).congr_deriv ?_
     --> ⊢ (h k (x i) * u (x i + 0 • ev k) - g k (x i + 0 • ev k) * g k (x i)) / u (x i + 0 • ev k) ^ 2 = v x
     have := n (x i)
     --> this : u (x i) ≠ 0
     simp [v,w]; /-> ⊢ (h k (x i) * u (x i) - g k (x i) * g k (x i)) / u (x i) ^ 2 = h k (x i) / u (x i) - (g k (x i) / u (x i)) ^ 2 -/ field_simp
   --> x : X;  x✝ : x ∈ tsupport w
   --> ⊢ HasLineDerivAt ℝ (fun x => f x * f x) (2 * DD f i k x * f x) x (Pi.single i (ev k))
   · have d := (a.differentiable (by simp) x).hasFDerivAt.hasLineDerivAt (Pi.single i (ev k))
     --> d : HasLineDerivAt ℝ f ((fderiv ℝ f x) (Pi.single i (ev k))) x (Pi.single i (ev k))
     refine (HasDerivAt.mul d d).congr_deriv ?_
     --> ⊢ (fderiv ℝ f x) (Pi.single i (ev k)) * f (x + 0 • Pi.single i (ev k)) + f (x + 0 • Pi.single i (ev k)) * (fderiv ℝ f x) (Pi.single i (ev k)) = 2 * DD f i k x * f x
     simp [DD]; /-> ⊢ (fderiv ℝ f x) (Pi.single i (ev k)) * f x + f x * (fderiv ℝ f x) (Pi.single i (ev k)) = 2 * (fderiv ℝ f x) (Pi.single i (ev k)) * f x -/ ring
  refine ⟨_,(((hs I).add (hs J)).mul (1/2)).to (fun _ => rfl) (by rw [b]; ring),fun x => ?_⟩
  --> x : X  ⊢ 1 / 2 * (v x * (f x * f x) + w x * (2 * DD f i k x * f x)) - … ≤ DD f i k x * DD f i k x / 2
  simp only [v]; /-> ⊢ 1 / 2 * ((h k (x i) / u (x i) - w x ^ 2) * (f x * f x) + w x * (2 * DD f i k x * f x)) - … ≤ DD f i k x * DD f i k x / 2 -/ linarith [sq_nonneg (DD f i k x-w x*f x)]
 choose z c d using A
 --> z : Fin 3 → X → ℝ;  c : ∀ (k : Fin 3), Has (z k) 0
 --> d : ∀ (k : Fin 3) (x : X), z k x - h k (x i) / u (x i) * (f x * f x) / 2 ≤ DD f i k x * DD f i k x / 2
 refine ⟨_,(hsum univ fun k _ => c k).to (fun _ => rfl) (by simp),fun x => ?_⟩
 --> x : X  ⊢ ∑ i, z i x + p (x i) / u (x i) * (f x * f x) ≤ ∑ k, DD f i k x * DD f i k x / 2
 have := mul_le_mul_of_nonneg_right (B (x i)) (div_nonneg (mul_self_nonneg (f x)) (P (x i)).le)
 --> this : (2 * p (x i) + ∑ k, h k (x i)) * (f x * f x / u (x i)) ≤ 0 * (f x * f x / u (x i))
 simp only [Fin.sum_univ_three] at this ⊢
 --> this : (2 * p (x i) + (h 0 (x i) + h 1 (x i) + h 2 (x i))) * (f x * f x / u (x i)) ≤ 0 * (f x * f x / u (x i))
 --> ⊢ z 0 x + z 1 x + z 2 x + p (x i) / u (x i) * (f x * f x) ≤ DD f i 0 x * DD f i 0 x / 2 + DD f i 1 x * DD f i 1 x / 2 + DD f i 2 x * DD f i 2 x / 2
 linear_combination this/2+d 0 x+d 1 x+d 2 x
lemma aen (l : X →ₗ[ℝ] ℝ) (h : ∃ x,l x≠0) : ∀ᵐ x,l x≠0 := by
 obtain ⟨x,h⟩ := h
 --> x : X;  h : l x ≠ 0
 exact measure_eq_zero_iff_ae_notMem.1 (Measure.addHaar_submodule volume (LinearMap.ker l) fun e => h (by simp [LinearMap.ker_eq_top.1 e]))
def er (e : ℝ) (A y : Space) := 1/‖y-A‖-1/sr e A y
lemma erl {f : X → ℝ} (c : Continuous f) (s : HasCompactSupport f) (i z) : (∀ e>0,Integrable fun x => er e (Z z) (x i)*f x) ∧ Tendsto (fun e => ∫ x,er e (Z z) (x i)*f x) (𝓝[>] 0) (𝓝 0) := by
 have a := loc (w:=fun x => 1/‖x i-Z z‖) ((hone (fun _ => Gi one_pos 0) i (Gn one_pos 0 (Z z))).to (fun x => by rw [pr1 (fun k => G 1 0 (x k)) i]; ring) rfl).1 f c s
 --> a : Integrable (fun x => (fun x => 1 / ‖x i - Z z‖) x * f x) volume
 have I (e) (h : e>0) : Integrable fun x => er e (Z z) (x i)*f x := by
  simp only [er,sub_mul]
  --> ⊢ Integrable (fun x => 1 / ‖x i - Z z‖ * f x - 1 / sr e (Z z) (x i) * f x) volume
  exact a.sub (ic s c (continuous_const.div (by unfold sr; fun_prop) fun x => (srp h _ _).ne'))
 have N : ∀ᵐ x : X,0<‖x i-Z z‖ := (aen ⟨⟨fun x => x i 0,by simp⟩,by simp⟩ ⟨fun _ => ev 0,by change ev 0 0≠0; simp [ev]⟩).mono fun x h => norm_pos_iff.2 (sub_ne_zero.2 fun e => h (by change x i 0=0; /-> x : X;  h : { toFun := fun x => (x i).ofLp 0, map_add' := ⋯, map_smul' := ⋯ } x ≠ 0;  e : x i = Z z -/ simp [e,Z]))
 refine ⟨I,?_⟩
 --> ⊢ Tendsto (fun e => ∫ (x : X), er e (Z z) (x i) * f x) (𝓝[>] 0) (𝓝 0)
 suffices Tendsto (fun e => ∫ x,er e (Z z) (x i)*f x) (𝓝[>] 0) (𝓝 (∫ _ : X,(0:ℝ))) by simpa using this
 --> ⊢ Tendsto (fun e => ∫ (x : X), er e (Z z) (x i) * f x) (𝓝[>] 0) (𝓝 (∫ (x : X), 0))
 refine tendsto_integral_filter_of_dominated_convergence _ (eventually_nhdsWithin_of_forall fun e h => (I e h).1) (eventually_nhdsWithin_of_forall fun e h => N.mono fun x n => ?_) a.norm (N.mono fun x n => ?_)
 --> e : ℝ;  h : e ∈ Set.Ioi 0;  x : X;  n : 0 < ‖x i - Z z‖
 --> ⊢ ‖er e (Z z) (x i) * f x‖ ≤ ‖(fun x => 1 / ‖x i - Z z‖) x * f x‖
 · simp only [norm_mul]; gcongr ?_*_
   --> ⊢ ‖er e (Z z) (x i)‖ ≤ ‖1 / ‖x i - Z z‖‖
   have := one_div_le_one_div_of_le n (srl h _ _)
   --> this : 1 / sr e (Z z) (x i) ≤ 1 / ‖x i - Z z‖
   have := one_div_pos.2 (srp h (Z z) (x i))
   --> this : 0 < 1 / sr e (Z z) (x i)
   exact abs_le_abs (by unfold er; linarith) (by unfold er; /-> ⊢ -(1 / ‖x i - Z z‖ - 1 / sr e (Z z) (x i)) ≤ 1 / ‖x i - Z z‖ -/ linarith)
 --> x : X;  n : 0 < ‖x i - Z z‖  ⊢ Tendsto (fun n => er n (Z z) (x i) * f x) (𝓝[>] 0) (𝓝 0)
 · have : ContinuousAt (fun e => er e (Z z) (x i)*f x) 0 := by unfold er sr; /-> ⊢ ContinuousAt (fun e => (1 / ‖x i - Z z‖ - 1 / √(‖x i - Z z‖ ^ 2 + e)) * f x) 0 -/ fun_prop (disch:=positivity)
   simpa [er,sr] using this.tendsto.mono_left (nhdsWithin_le_nhds (s:=Set.Ioi 0))
lemma lower (F : Facts) {f} (H : states.IsState f) : -40.4366≤ states.energy f := by
 obtain ⟨a,s,_,n⟩ := H
 --> a : ContDiff ℝ (↑⊤) f;  s : HasCompactSupport f;  left✝ : states.Allowed f
 --> n : ∫ (x : Fin 6 → Space), f x ^ 2 = 1
 have P := prc a a s
 --> P : Pr f f (∫ (x : X), f x * f x) (En f f)
 simp only [sq] at n
 --> n : ∫ (x : Fin 6 → Space), f x * f x = 1
 rw [n] at P; rw [Eeq]
 --> P : Pr f f 1 (En f f)  ⊢ -40.4366 ≤ En f f
 have R := erl (f:=fun x => f x*f x) (a.continuous.mul a.continuous) s.mul_left
 --> R : ∀ (i : Fin 6) (z : ℝ), (∀ e > 0, Integrable (fun x => er e (Z z) (x i) * (f x * f x)) volume) ∧ Tendsto (fun e => ∫ (x : X), er e (Z z) (x i) * (f x * f x)) (𝓝[>] 0) (𝓝 0)
 have T := ((tendsto_finset_sum univ fun i _ => (R i (-1.4)).2.add (R i 1.4).2).const_mul 4).const_add (En f f)
 --> T : Tendsto (fun x => En f f + 4 * ∑ c, ((∫ (x_1 : X), er x (Z (-1.4)) (x_1 c) * (f x_1 * f x_1)) + ∫ (x_1 : X), er x (Z 1.4) (x_1 c) * (f x_1 * f x_1))) (𝓝[>] 0) (𝓝 (En f f + 4 * ∑ c, (0 + 0)))
 simp only [add_zero,sum_const_zero,mul_zero] at T
 --> T : Tendsto … (𝓝[>] 0) (𝓝 (En f f))
 refine ge_of_tendsto T (eventually_nhdsWithin_of_forall fun e (h : 0<e) => ?_)
 --> e : ℝ;  h : 0 < e
 --> ⊢ -40.4366 ≤ En f f + 4 * ∑ c, ((∫ (x : X), er e (Z (-1.4)) (x c) * (f x * f x)) + ∫ (x : X), er e (Z 1.4) (x c) * (f x * f x))
 choose z z0 B using barta ((su2 F h (Z (-1.4))).add (su2 F h (Z 1.4))) (fun y => add_pos (up F _) (up F _)) a s
 --> z : Fin 6 → X → ℝ;  z0 : ∀ (i : Fin 6), Has (z i) 0
 --> B : ∀ (i : Fin 6) (x : X), z i x + ((fun y => pp (sr e (Z (-1.4)) y)) + fun y => pp (sr e (Z 1.4) y)) (x i) / ((fun y => uu 0 (sr e (Z (-1.4)) y)) + fun y => uu 0 (sr e (Z 1.4) y)) (x i) * (f x * f x) ≤ ∑ k, DD f i k x * DD f i k x / 2
 have N : ∀ᵐ x : X,∀ i j,i≠j → x i≠x j := by
  simp only [ae_all_iff]; intro i j n
  --> i j : Fin 6;  n : i ≠ j  ⊢ ∀ᵐ (a : X), a i ≠ a j
  exact (aen ⟨⟨fun x => x i 0-x j 0,by intros; simp; ring⟩,by intros; simp; ring⟩ ⟨Pi.single i (ev 0),by simp [ev,n.symm]⟩).mono fun x h e => h (by simp [e])
 refine le_trans (by simp) (((hsum univ fun i _ => z0 i).add (P.s.mul (-40.4366))).le (P.e.add ((hsum univ fun i _ => (hs ((R i (-1.4)).1 e h)).add (hs ((R i 1.4).1 e h))).mul 4)) (N.mono fun x n => ?_))
 --> x : X;  n : ∀ (i j : Fin 6), i ≠ j → x i ≠ x j
 --> ⊢ ∑ i, z i x + -40.4366 * (f x * f x) ≤ K f f x + states.potential x * (f x * f x) + 4 * ∑ i, (er e (Z (-1.4)) (x i) * (f x * f x) + er e (Z 1.4) (x i) * (f x * f x))
 have d : ‖Z (-1.4)-Z 1.4‖=2.8 := by rw [←sq_eq_sq₀ (norm_nonneg _) (by norm_num),Zd]; norm_num
 have tr (A B y : Space) (d : ‖B-A‖=2.8) : sr e A y≤ sr e B y+2.8 := by
  have := norm_sub_le_norm_sub_add_norm_sub y B A
  --> this : ‖y - A‖ ≤ ‖y - B‖ + ‖B - A‖
  rw [d] at this
  --> this : ‖y - A‖ ≤ ‖y - B‖ + 2.8
  refine sqrt_le_iff.2 ⟨by linarith [srp h B y],?_⟩
  --> ⊢ ‖y - A‖ ^ 2 + e ≤ (sr e B y + 2.8) ^ 2
  linarith [pow_le_pow_left₀ (norm_nonneg _) this 2,sr2 h B y,srl h B y]
 have g (y : Space) := (le_div_iff₀ (add_pos (up F _) (up F _))).2 (grid F (d:=‖y-Z (-1.4)‖^2) (e:=‖y-Z 1.4‖^2) (srp h (Z (-1.4)) y) (srp h (Z 1.4) y) (by rw [sr2 h]; linarith) (by rw [sr2 h]; linarith) (by linarith [norm_sub_le_norm_sub_add_norm_sub (Z (-1.4)) y (Z 1.4),norm_sub_rev y (Z (-1.4)),srl h (Z 1.4) y,srl h (Z (-1.4)) y]) (tr _ _ _ (by rwa [norm_sub_rev])) (tr _ _ _ d))
 --> g : ∀ (y : Space), 4 / sr e (Z (-1.4)) y + 4 / sr e (Z 1.4) y - mm (‖y - Z (-1.4)‖ ^ 2) - mm (‖y - Z 1.4‖ ^ 2) - ee ≤ (pp (sr e (Z (-1.4)) y) + pp (sr e (Z 1.4) y)) / (uu 0 (sr e (Z (-1.4)) y) + uu 0 (sr e (Z 1.4) y))
 have b (i) : z i x≤∑ k,DD f i k x*DD f i k x/2+(vn (x i)+(M (x i)+ee)+4*(er e (Z (-1.4)) (x i)+er e (Z 1.4) (x i)))*(f x*f x) := by
  have := B i x
  --> this : z i x + ((fun y => pp (sr e (Z (-1.4)) y)) + fun y => pp (sr e (Z 1.4) y)) (x i) / ((fun y => uu 0 (sr e (Z (-1.4)) y)) + fun y => uu 0 (sr e (Z 1.4) y)) (x i) * (f x * f x) ≤ ∑ k, DD f i k x * DD f i k x / 2
  simp only [Pi.add_apply] at this
  --> this : z i x + (pp (sr e (Z (-1.4)) (x i)) + pp (sr e (Z 1.4) (x i))) / (uu 0 (sr e (Z (-1.4)) (x i)) + uu 0 (sr e (Z 1.4) (x i))) * (f x * f x) ≤ ∑ k, DD f i k x * DD f i k x / 2
  unfold vn M er
  --> ⊢ z i x ≤ ∑ k, DD f i k x * DD f i k x / 2 + (-4 * (1 / ‖x i - Z (-1.4)‖ + 1 / ‖x i - Z 1.4‖) + (mm (‖x i - Z (-1.4)‖ ^ 2) + mm (‖x i - Z 1.4‖ ^ 2) + ee) + 4 * (1 / ‖x i - Z (-1.4)‖ - 1 / sr e (Z (-1.4)) (x i) + (1 / ‖x i - Z 1.4‖ - 1 / sr e (Z 1.4) (x i)))) * (f x * f x)
  linear_combination this+mul_le_mul_of_nonneg_right (g (x i)) (mul_self_nonneg (f x))
 have o := mul_le_mul_of_nonneg_right (ons F x n) (mul_self_nonneg (f x))
 --> o : (∑ i, (M (x i) + ee) - 40.4366) * (f x * f x) ≤ (ve x + 40 / 7) * (f x * f x)
 simp only [K,Veq,Fin.sum_univ_six] at o ⊢
 --> o : (M (x 0) + ee + (M (x 1) + ee) + (M (x 2) + ee) + (M (x 3) + ee) + (M (x 4) + ee) + (M (x 5) + ee) - 40.4366) * (f x * f x) ≤ (ve x + 40 / 7) * (f x * f x)
 --> ⊢ (long)
 linear_combination o+b 0+b 1+b 2+b 3+b 4+b 5
theorem main : Facts → Claim (-40.4366) ∧ ¬Claim (-27.684599) := by
 intro F
 --> F : Facts
 have L : ∀ E∈{E | ∃ ψ : Fin 2 → X → ℝ,∀ c : Fin 2 → ℝ,∑ a,c a^2=1 → states.IsState (∑ a,c a•ψ a) ∧ states.energy (∑ a,c a•ψ a)≤E},-40.4366≤E := by
  rintro E ⟨p,h⟩
  --> E : ℝ;  p : Fin 2 → X → ℝ
  --> h : ∀ (c : Fin 2 → ℝ), ∑ a, c a ^ 2 = 1 → states.IsState (∑ a, c a • p a) ∧ states.energy (∑ a, c a • p a) ≤ E
  have := h ![1,0] (by simp)
  --> this : states.IsState (∑ a, ![1, 0] a • p a) ∧ states.energy (∑ a, ![1, 0] a • p a) ≤ E
  exact (lower F this.1).trans this.2
 have U : quantity≤ -27.6846 := csInf_le ⟨_,L⟩ (upper F)
 exact ⟨le_csInf ⟨_,upper F⟩ L,by unfold Claim; /-> ⊢ ¬-27.684599 ≤ quantity -/ linarith⟩
```
